# Positron affinity of BeLi₂H₂: bounds proved in Lean

## Problem

I want rigorous lower and upper bounds on the amount, in hartree, by which adding a positron reduces the lowest energy of the cluster BeLi₂H₂. The lowest energy is the infimum of the spectrum, whether or not the particles stay together. The nuclei are fixed. The Hamiltonian is the nonrelativistic Coulomb one for point charges, with no other interaction. Energies include the repulsion of the fixed nuclei. The Lean file below gives their positions in bohr, and the masses in electron masses. Any total spin is allowed: the file shares identical particles evenly among their spin projections, which loses no energy level.

## Result

The exact value is between 0 and 32.9497.

## The claim in Lean 4

```lean
import Mathlib

open MeasureTheory

abbrev Space := EuclideanSpace ℝ (Fin 3)

/-- `N` quantum particles: their masses, their potential energy, and a condition on their wave function. -/
structure Particles (N : ℕ) where
  mass : Fin N → ℝ
  potential : (Fin N → Space) → ℝ
  Allowed : ((Fin N → Space) → ℝ) → Prop

def Particles.IsState {N : ℕ} (S : Particles N) (ψ : (Fin N → Space) → ℝ) : Prop :=
  ContDiff ℝ (⊤ : ℕ∞) ψ ∧ HasCompactSupport ψ ∧ S.Allowed ψ ∧ ∫ x, ψ x ^ 2 = 1

noncomputable def kinetic {N : ℕ} (mass : Fin N → ℝ) (ψ : (Fin N → Space) → ℝ)
    (x : Fin N → Space) : ℝ :=
  ∑ i, ∑ k, fderiv ℝ ψ x (Pi.single i (EuclideanSpace.single k 1)) ^ 2 / (2 * mass i)

noncomputable def Particles.energy {N : ℕ} (S : Particles N) (ψ : (Fin N → Space) → ℝ) : ℝ :=
  ∫ x, (kinetic S.mass ψ x + S.potential x * ψ x ^ 2)

noncomputable def Particles.groundEnergy {N : ℕ} (S : Particles N) : ℝ :=
  sInf (S.energy '' {ψ | S.IsState ψ})

/-- The Pauli principle for electrons, of which the first `up` have spin up and the rest spin down. -/
def Pauli {N : ℕ} (up : ℕ) (ψ : (Fin N → Space) → ℝ) : Prop :=
  ∀ i j : Fin N, i ≠ j → (i.val < up ↔ j.val < up) → ∀ x, ψ (x ∘ Equiv.swap i j) = -ψ x

/-- The Coulomb energy of electrons at `x`, among nuclei given as (charge, position). -/
noncomputable def coulomb {N : ℕ} (nuclei : List (ℝ × Space)) (x : Fin N → Space) : ℝ :=
  ∑ i, ((∑ j ∈ Finset.Iio i, 1 / ‖x i - x j‖) - (nuclei.map fun n => n.1 / ‖x i - n.2‖).sum)

/-- The Coulomb repulsion of the nuclei, with each pair counted once. -/
noncomputable def nuclearRepulsion : List (ℝ × Space) → ℝ
  | [] => 0
  | n :: rest => (rest.map fun m => n.1 * m.1 / ‖n.2 - m.2‖).sum + nuclearRepulsion rest

/-- `N` electrons, `up` of them with spin up, among fixed nuclei. -/
noncomputable def molecule (N up : ℕ) (nuclei : List (ℝ × Space)) : Particles N where
  mass _ := 1
  potential x := coulomb nuclei x + nuclearRepulsion nuclei
  Allowed := Pauli up

/-- The same particles, with a further condition on their wave function. -/
def Particles.restrict {N : ℕ} (S : Particles N) (P : ((Fin N → Space) → ℝ) → Prop) : Particles N :=
  { S with Allowed := fun ψ => S.Allowed ψ ∧ P ψ }

/-- The same particles, with `V` added to their potential energy. -/
def Particles.perturb {N : ℕ} (S : Particles N) (V : (Fin N → Space) → ℝ) : Particles N :=
  { S with potential := fun x => S.potential x + V x }

/-- The energy levels, by the min-max principle. They are counted from 0, with multiplicity. -/
noncomputable def Particles.level {N : ℕ} (S : Particles N) (k : ℕ) : ℝ :=
  sInf {E | ∃ ψ : Fin (k + 1) → (Fin N → Space) → ℝ, ∀ c : Fin (k + 1) → ℝ, ∑ a, c a ^ 2 = 1 →
    S.IsState (∑ a, c a • ψ a) ∧ S.energy (∑ a, c a • ψ a) ≤ E}

noncomputable def mean {N : ℕ} (f ψ : (Fin N → Space) → ℝ) : ℝ :=
  ∫ x, f x * ψ x ^ 2

/-- The value of `A` in the ground state, or its least value if there are several: the lower limit of
`A ψ` as the energy of `ψ` tends to the lowest. -/
noncomputable def Particles.groundValue {N : ℕ} (S : Particles N) (A : ((Fin N → Space) → ℝ) → ℝ) : ℝ :=
  sSup {a | ∃ ε > 0, ∀ ψ, S.IsState ψ → S.energy ψ ≤ S.groundEnergy + ε → a ≤ A ψ}

/-- Moving point charges, among any fixed nuclei. Particles with the same label are identical and have
the same spin projection. They are bosons if that label is in `bosons`, and otherwise fermions. -/
noncomputable def moving (N : ℕ) (mass charge : Fin N → ℝ) (label : Fin N → ℕ) (bosons : List ℕ)
    (fixed : List (ℝ × Space)) : Particles N where
  mass := mass
  potential x := (∑ i, ((∑ j ∈ Finset.Iio i, charge i * charge j / ‖x i - x j‖) +
    (fixed.map fun n => charge i * n.1 / ‖x i - n.2‖).sum)) + nuclearRepulsion fixed
  Allowed ψ := ∀ i j, i ≠ j → label i = label j →
    ∀ x, ψ (x ∘ Equiv.swap i j) = if label i ∈ bosons then ψ x else -ψ x

noncomputable def nuclei : List (ℝ × Space) :=
  [(4, !₂[0, 0, -1.468]), (3, !₂[2.898, 0, 1.754]), (3, !₂[-2.898, 0, 1.754]),
   (1, !₂[2.465, 0, -2.326]), (1, !₂[-2.465, 0, -2.326])]

noncomputable def particles : Particles 13 :=
  moving 13
    (mass := ![1, 1, 1, 1, 1, 1, 1, 1, 1, 1, 1, 1, 1])
    (charge := ![-1, -1, -1, -1, -1, -1, -1, -1, -1, -1, -1, -1, 1])
    (label := ![0, 0, 0, 0, 0, 0, 1, 1, 1, 1, 1, 1, 2])
    (bosons := []) (fixed := nuclei)

noncomputable def quantity : ℝ :=
  (molecule 12 6 nuclei).groundEnergy - particles.groundEnergy

def Claim (bound : ℝ) : Prop :=
  bound ≤ quantity
```

No numerical facts are assumed, so `Facts` below is just `True`.

## Proof

Comments that start with `-->` or `/->` are Lean's own output: what is new in the first goal and its hypotheses before the next tactic, apart from very long entries. In them, … is a subterm that hasn't changed since that goal or hypothesis was last shown.

```lean
noncomputable section
abbrev ee (k : Fin 3) : Space := EuclideanSpace.single k 1
section G
variable {E : Type} [NormedAddCommGroup E] [NormedSpace ℝ E] [FiniteDimensional ℝ E] [MeasureSpace E] [BorelSpace E] [(volume : Measure E).IsAddHaarMeasure]
def LI (f : E → ℝ) := LocallyIntegrable f volume
variable {f g V W : E → ℝ} {v : Fin 3 → E}
lemma lc (c : ℝ) : LI (fun _ : E => c) := locallyIntegrable_const c
lemma LI.add (h : LI f) (k : LI g) : LI fun x => f x+g x := LocallyIntegrable.add h k
lemma LI.sub (h : LI f) (k : LI g) : LI fun x => f x-g x := LocallyIntegrable.sub h k
lemma LI.mul (h : LI f) (c : ℝ) : LI fun x => c*f x := LocallyIntegrable.smul h c
lemma ls {ι} (s : Finset ι) {f : ι → E → ℝ} (h : ∀ i∈s, LI (f i)) : LI fun x => ∑ i∈s, f i x := locallyIntegrable_finset_sum s h
def Te (f : E → ℝ) := ContDiff ℝ (⊤:ℕ∞) f ∧ HasCompactSupport f
lemma Te.d (h : Te f) : Differentiable ℝ f := h.1.differentiable (by simp)
lemma Te.m (h : Te f) (k : LI V) : Integrable fun x => V x*f x :=
  LocallyIntegrable.integrable_smul_right_of_hasCompactSupport k h.1.continuous h.2
lemma Te.q (h : Te f) (k : LI V) : Integrable fun x => V x*f x^2 := by
  simpa only [sq,mul_assoc] using h.m (h.m k).locallyIntegrable
lemma Te.n (h : Te f) : Integrable fun x => f x^2 := by simpa using h.q (lc 1)
lemma Te.c (h : Te f) (w : E) : Continuous fun x => fderiv ℝ f x w :=
  (h.1.continuous_fderiv (by simp)).clm_apply continuous_const
def K (v : Fin 3 → E) (f : E → ℝ) (x : E) := ∑ k, fderiv ℝ f x (v k)^2/2
lemma Te.k (h : Te f) (v) : Integrable (K v f) :=
  integrable_finset_sum _ fun k _ => (((h.c (v k)).memLp_of_hasCompactSupport (p:=2) (h.2.fderiv_apply ℝ _)).integrable_sq).div_const _
def Q (V f : E → ℝ) := ∫ x, V x*f x^2
lemma Te.add (h : Te f) (a : LI V) (b : LI W) : Q (fun x => V x+W x) f=Q V f+Q W f := by
  simp only [Q,add_mul]; /-> ⊢ ∫ (x : E), V x * f x ^ 2 + W x * f x ^ 2 = (∫ (x : E), V x * f x ^ 2) + ∫ (x : E), W x * f x ^ 2 -/ exact integral_add (h.q a) (h.q b)
lemma Te.sub (h : Te f) (a : LI V) (b : LI W) : Q (fun x => V x-W x) f=Q V f-Q W f := by
  simp only [Q,sub_mul]; /-> ⊢ ∫ (x : E), V x * f x ^ 2 - W x * f x ^ 2 = (∫ (x : E), V x * f x ^ 2) - ∫ (x : E), W x * f x ^ 2 -/ exact integral_sub (h.q a) (h.q b)
lemma qm (c : ℝ) : Q (fun x => c*V x) f=c*Q V f := by simp only [Q,mul_assoc,integral_const_mul]
lemma qc (c : ℝ) : Q (fun _ => c) f=c*∫ x, f x^2 := integral_const_mul _ _
lemma Te.sum (h : Te f) {ι} (s : Finset ι) {V : ι → E → ℝ} (a : ∀ i∈s, LI (V i)) : Q (fun x => ∑ i∈s, V i x) f=∑ i∈s,Q (V i) f := by
  simp only [Q,Finset.sum_mul]; /-> ⊢ ∫ (x : E), ∑ i ∈ s, V i x * f x ^ 2 = ∑ i ∈ s, ∫ (x : E), V i x * f x ^ 2 -/ exact integral_finset_sum _ fun i hi => h.q (a i hi)
lemma Te.mono (h : Te f) (a : LI V) (b : LI W) (c : ∀ᵐ x, V x ≤ W x) : Q V f ≤ Q W f :=
  integral_mono_ae (h.q a) (h.q b) (c.mono fun _ p => mul_le_mul_of_nonneg_right p (sq_nonneg _))
def Sb (v : Fin 3 → E) (V : E → ℝ) := ∀ f, Te f → Q V f  ≤  ∫ x, K v f x
lemma ibp (w : E) (a : Integrable f) (b : Integrable g)
    (h : ∀ᵐ x : E, ∀ t : ℝ, HasDerivAt (fun t : ℝ => f (x+t•w)) (g (x+t•w)) t) : ∫ x,g x=0 := by
  let μ : Measure ℝ := volume.restrict (Set.Ioc 0 1)
  have m : MeasurePreserving (fun p : ℝ×E => (p.1,p.2+p.1•w)) (μ.prod volume) (μ.prod volume) :=
    (MeasurePreserving.id μ).skew_product (g:=fun t x => x+t•w) (by apply Continuous.measurable; fun_prop) (ae_of_all _ fun t => map_add_right_eq_self _ _)
  have i : Integrable (fun p : ℝ×E => g (p.2+p.1•w)) (μ.prod volume) := m.integrable_comp_of_integrable (b.comp_snd μ)
  have s := integral_integral_swap (f:=fun (t:ℝ) x => g (x+t•w)) i
  --> s : ∫ (x : ℝ), ∫ (y : E), g (y + x • w) ∂μ = ∫ (y : E), ∫ (x : ℝ), g (y + x • w) ∂μ
  have u : ∀ᵐ x : E, ∫ t, g (x+t•w) ∂μ=f (x+w)-f x := by
    filter_upwards [h,i.prod_left_ae] with x p q
    --> x : E;  p : ∀ (t : ℝ), HasDerivAt (fun t => f (x + t • w)) (g (x + t • w)) t
    --> q : Integrable (fun x_1 => g (x + x_1 • w)) μ
    have := intervalIntegral.integral_eq_sub_of_hasDerivAt (a:=0) (b:=1) (fun t _ => p t) ((intervalIntegrable_iff_integrableOn_Ioc_of_le zero_le_one).2 q)
    --> this : ∫ (y : ℝ) in 0..1, g (x + y • w) = f (x + 1 • w) - f (x + 0 • w)
    simpa [intervalIntegral.integral_of_le,μ] using this
  rw [integral_congr_ae u,integral_sub (a.comp_add_right w) a] at s
  --> s : ∫ (x : ℝ), ∫ (y : E), g (y + x • w) ∂μ = (∫ (a : E), f (a + w)) - ∫ (a : E), f a
  simpa [integral_add_right_eq_self,μ] using s
lemma spread (h : Te f) (x : E) (hx : f x≠0) : ∃ C : (Fin 3 → E) → ℝ, ∀ s : ℝ, 0<s → ∃ c : ℝ,
    Te (fun x => c*f (s•x)) ∧ (∫ x,(c*f (s•x))^2)=1 ∧ ∀ v, ∫ x,K v (fun x => c*f (s•x)) x=s^2*C v := by
  have p : 0<∫ x,f x^2 := integral_pos_of_integrable_nonneg_nonzero (x:=x) (h.1.continuous.pow 2) h.n (fun _ => sq_nonneg _) (pow_ne_zero _ hx)
  refine ⟨fun v => (∫ x,K v f x)/∫ x,f x^2,fun s hs => ?_⟩
  --> s : ℝ;  hs : 0 < s
  --> ⊢ ∃ c, (Te fun x => c * f (s • x)) ∧ ∫ (x : E), (c * f (s • x)) ^ 2 = 1 ∧ ∀ (v : Fin 3 → E), … = s ^ 2 * (fun v => (∫ (x : E), K v f x) / ∫ (x : E), f x ^ 2) v
  obtain ⟨c,hc⟩ : ∃ c : ℝ,c^2=s^Module.finrank ℝ E/∫ x,f x^2 := ⟨_,Real.sq_sqrt (by positivity)⟩
  have I (g : E → ℝ) := Measure.integral_comp_smul_of_nonneg volume g s (hR:=hs.le)
  --> I : ∀ (g : E → ℝ), ∫ (x : E), g (s • x) = (s ^ Module.finrank ℝ E)⁻¹ • ∫ (x : E), g x
  refine ⟨c,⟨contDiff_const.mul (h.1.comp (by fun_prop)),(h.2.comp_smul hs.ne').mul_left⟩,?_,fun v => ?_⟩
  --> ⊢ ∫ (x : E), (c * f (s • x)) ^ 2 = 1
  · simp only [mul_pow,integral_const_mul]; rw [I (fun x => f x^2),hc,smul_eq_mul]; /-> ⊢ (s ^ Module.finrank ℝ E / ∫ (x : E), f x ^ 2) * ((s ^ Module.finrank ℝ E)⁻¹ * ∫ (x : E), f x ^ 2) = 1 -/ field_simp
  --> v : Fin 3 → E
  have (x : E) : K v (fun x => c*f (s•x)) x=c^2*s^2*K v f (s•x) := by
    have d : HasFDerivAt (fun x => c*f (s•x)) _ x := ((h.d _).hasFDerivAt.comp x ((hasFDerivAt_id (𝕜:=ℝ) x).const_smul s)).const_mul c
    --> d : HasFDerivAt (fun x => c * f (s • x)) (c • fderiv ℝ f ((s • id) x) ∘SL (s • ContinuousLinearMap.id ℝ E)) x
    simp only [K,d.fderiv]; simp [Fin.sum_univ_three]; /-> ⊢ (c * (s * (fderiv ℝ f (s • x)) (v 0))) ^ 2 / 2 + (c * (s * (fderiv ℝ f (s • x)) (v 1))) ^ 2 / 2 + (c * (s * (fderiv ℝ f (s • x)) (v 2))) ^ 2 / 2 = c ^ 2 * s ^ 2 * ((fderiv ℝ f (s • x)) (v 0) ^ 2 / 2 + (fderiv ℝ f (s • x)) (v 1) ^ 2 / 2 + (fderiv ℝ f (s • x)) (v 2) ^ 2 / 2) -/ ring
  simp only [this,integral_const_mul]; rw [I,hc,smul_eq_mul]; /-> ⊢ (s ^ Module.finrank ℝ E / ∫ (x : E), f x ^ 2) * s ^ 2 * ((s ^ Module.finrank ℝ E)⁻¹ * ∫ (x : E), K v f x) = s ^ 2 * ((∫ (x : E), K v f x) / ∫ (x : E), f x ^ 2) -/ field_simp
end G
def Bd (f : Space → ℝ) := ∀ g, LI g → LI fun x => f x*g x
lemma bc {f} (h : Continuous f) : Bd f := fun g a => locallyIntegrable_iff.2 fun _ k =>
  (LocallyIntegrable.integrableOn_isCompact a k).continuousOn_mul h.continuousOn k
def uu (c : Space) (k : Fin 3) (x : Space) := (x k-c k)/‖x-c‖
lemma bu (c k) : Bd (uu c k) := fun g a => locallyIntegrable_iff.2 fun _ h =>
  Integrable.bdd_mul (c:=1) (LocallyIntegrable.integrableOn_isCompact a h) (Measurable.aestronglyMeasurable (by unfold uu; fun_prop)) (ae_of_all _ fun x => by
    --> ⊢ ‖uu c k x‖ ≤ 1
    rw [uu,norm_div,norm_norm]; /-> ⊢ ‖x.ofLp k - c.ofLp k‖ / ‖x - c‖ ≤ 1 -/ exact div_le_one_of_le₀ (PiLp.norm_apply_le (x-c) k) (norm_nonneg _))
lemma l0 : LI fun x : Space => 1/‖x‖ := by
  have m : AEStronglyMeasurable (fun x : Space => 1/‖x‖) volume := Measurable.aestronglyMeasurable (by fun_prop)
  apply locallyIntegrable_of_norm_le_rpow (C:=1) (α:=1) <;> first | exact m | simp [Real.rpow_neg_one]
lemma lr (c : Space) : LI fun x => 1/‖x-c‖ := by
  have := (locallyIntegrable_map_homeomorph (Homeomorph.addRight (-c)) (μ:=volume) (f:=fun x : Space => 1/‖x‖)).1 (by
    --> ⊢ LocallyIntegrable (fun x => 1 / ‖x‖) (Measure.map (⇑(Homeomorph.addRight (-c))) volume)
    rw [Homeomorph.coe_addRight,map_add_right_eq_self]; /-> ⊢ LocallyIntegrable (fun x => 1 / ‖x‖) volume -/ exact l0)
  --> this : LocallyIntegrable ((fun x => 1 / ‖x‖) ∘ ⇑(Homeomorph.addRight (-c))) volume
  exact this
structure D (k : Fin 3) (f g : Space → ℝ) : Prop where
  b : Bd f
  l : LI g
  d : ∀ᵐ x : Space, ∀ t : ℝ, HasDerivAt (fun t : ℝ => f (x+t•ee k)) (g (x+t•ee k)) t
section
variable {k : Fin 3} {f g p q : Space → ℝ}
lemma dc (k) (c : ℝ) : D k (fun _ => c) (fun _ => 0) := ⟨bc continuous_const,lc 0,ae_of_all _ fun _ _ => hasDerivAt_const _ _⟩
lemma D.add (a : D k f g) (b : D k p q) : D k (fun x => f x+p x) (fun x => g x+q x) :=
  ⟨fun u h => by simpa only [add_mul] using (a.b u h).add (b.b u h),a.l.add b.l,by filter_upwards [a.d,b.d] with x h j t using (h t).add (j t)⟩
lemma D.mul (a : D k f g) (b : D k p q) : D k (fun x => f x*p x) (fun x => g x*p x+f x*q x) :=
  ⟨fun u h => by simpa only [mul_assoc] using a.b _ (b.b u h),LI.add (by simpa only [mul_comm] using b.b _ a.l) (a.b _ b.l),by filter_upwards [a.d,b.d] with x h j t using (h t).mul (j t)⟩
lemma D.comp (a : D k f g) (F G : ℝ → ℝ) (c : Continuous f) (d : Continuous fun x => G (f x)) (h : ∀ x,HasDerivAt F (G (f x)) (f x)) : D k (fun x => F (f x)) (fun x => G (f x)*g x) :=
  ⟨bc (continuous_iff_continuousAt.2 fun x => (h x).continuousAt.comp c.continuousAt),bc d _ a.l,by filter_upwards [a.d] with x j t using (h _).comp t (j t)⟩
lemma ln (x w : Space) (t : ℝ) : HasDerivAt (fun t : ℝ => x+t•w) w t := by
  simpa using ((hasDerivAt_id t).smul_const w).const_add x
lemma miss (c : Space) (k) : ∀ᵐ x : Space, ∀ t : ℝ, ‖x+t•ee k-c‖≠0 := by
  obtain ⟨j,h⟩ := exists_ne k
  --> j : Fin 3;  h : j ≠ k
  have a : ∀ᵐ x : Fin 3 → ℝ, x j≠c j := Measure.ae_eval_ne _ j _
  filter_upwards [(PiLp.volume_preserving_ofLp (Fin 3)).quasiMeasurePreserving.ae a] with x a t b
  --> x : Space;  a : x.ofLp j ≠ c.ofLp j;  t : ℝ;  b : ‖x + t • ee k - c‖ = 0  ⊢ False
  apply a; rw [← sub_eq_zero.1 (norm_eq_zero.1 b)]; /-> ⊢ x.ofLp j = (x + t • ee k).ofLp j -/ simp [h]
lemma off (c : Space) : ∀ᵐ x : Space, 0<‖x-c‖ := (miss c 0).mono fun x h => by simpa using h 0
lemma dn (c k) : D k (fun x => ‖x-c‖) (uu c k) := by
  refine ⟨bc (by fun_prop),by simpa using bu c k _ (lc 1),?_⟩
  --> ⊢ ∀ᵐ (x : Space), ∀ (t : ℝ), HasDerivAt (fun t => ‖x + t • ee k - c‖) (uu c k (x + t • ee k)) t
  filter_upwards [miss c k] with x h t
  --> x : Space;  h : ∀ (t : ℝ), ‖x + t • ee k - c‖ ≠ 0;  t : ℝ
  have := ((ln x (ee k) t).sub_const c).norm_sq.sqrt (pow_ne_zero 2 (h t))
  --> this : HasDerivAt (fun y => √(‖x + y • ee k - c‖ ^ 2)) (2 * inner ℝ (x + t • ee k - c) (ee k) / (2 * √(‖x + t • ee k - c‖ ^ 2))) t
  simp only [Real.sqrt_sq (norm_nonneg _)] at this
  --> this : HasDerivAt (fun y => ‖x + y • ee k - c‖) (2 * inner ℝ (x + t • ee k - c) (ee k) / (2 * ‖x + t • ee k - c‖)) t
  refine this.congr_deriv ?_
  --> ⊢ 2 * inner ℝ (x + t • ee k - c) (ee k) / (2 * ‖x + t • ee k - c‖) = uu c k (x + t • ee k)
  rw [mul_div_mul_left _ _ two_ne_zero]; /-> ⊢ inner ℝ (x + t • ee k - c) (ee k) / ‖x + t • ee k - c‖ = uu c k (x + t • ee k) -/ simp [uu,EuclideanSpace.inner_single_right]
lemma du (c k) : D k (uu c k) (fun x => (1-uu c k x^2)/‖x-c‖) := by
  refine ⟨bu c k,?_,?_⟩
  --> ⊢ LI fun x => (1 - uu c k x ^ 2) / ‖x - c‖
  · convert (lr c).sub (bu c k _ (bu c k _ (lr c))) using 2; /-> ⊢ (1 - uu c k x✝ ^ 2) / ‖x✝ - c‖ = 1 / ‖x✝ - c‖ - uu c k x✝ * (uu c k x✝ * (1 / ‖x✝ - c‖)) -/ ring
  --> ⊢ ∀ᵐ (x : Space), ∀ (t : ℝ), HasDerivAt (fun t => uu c k (x + t • ee k)) ((1 - uu c k (x + t • ee k) ^ 2) / ‖x + t • ee k - c‖) t
  filter_upwards [miss c k,(dn c k).d] with x h d t
  --> x : Space;  h : ∀ (t : ℝ), ‖x + t • ee k - c‖ ≠ 0
  --> d : ∀ (t : ℝ), HasDerivAt (fun t => ‖x + t • ee k - c‖) (uu c k (x + t • ee k)) t;  t : ℝ
  have a : HasDerivAt (fun t : ℝ => (x+t•ee k) k-c k) 1 t := by simpa using ((hasDerivAt_id t).const_add (x k)).sub_const (c k)
  refine (a.div (d t) (h t)).congr_deriv ?_
  --> ⊢ (1 * ‖x + t • ee k - c‖ - ((x + t • ee k).ofLp k - c.ofLp k) * uu c k (x + t • ee k)) / ‖x + t • ee k - c‖ ^ 2 = (1 - uu c k (x + t • ee k) ^ 2) / ‖x + t • ee k - c‖
  have := h t
  --> this : ‖x + t • ee k - c‖ ≠ 0
  unfold uu; /-> ⊢ (1 * ‖x + t • ee k - c‖ - ((x + t • ee k).ofLp k - c.ofLp k) * (((x + t • ee k).ofLp k - c.ofLp k) / ‖x + t • ee k - c‖)) / ‖x + t • ee k - c‖ ^ 2 = (1 - (((x + t • ee k).ofLp k - c.ofLp k) / ‖x + t • ee k - c‖) ^ 2) / ‖x + t • ee k - c‖ -/ field_simp
end
lemma fld {A B : Fin 3 → Space → ℝ} {V} (d : ∀ k,D k (A k) (B k)) (l : LI V) (h : ∀ᵐ x,2*V x ≤ ∑ k,(B k x-A k x^2)) : Sb ee V := by
  intro f t
  --> f : Space → ℝ;  t : Te f  ⊢ Q V f ≤ ∫ (x : Space), K ee f x
  let G k x := B k x*f x^2+A k x*(2*fderiv ℝ f x (ee k))*f x
  have i k : Integrable (G k) := (t.q (d k).l).add (t.m ((d k).b _ (LI.mul (t.c _).locallyIntegrable 2)))
  have z k : ∫ x,G k x=0 := by
    refine ibp (ee k) (t.q (V:=A k) (by simpa using (d k).b _ (lc 1))) (i k) ?_
    --> ⊢ ∀ᵐ (x : Space), ∀ (t : ℝ), HasDerivAt (fun t => A k (x + t • ee k) * f (x + t • ee k) ^ 2) (G k (x + t • ee k)) t
    filter_upwards [(d k).d] with x h s
    --> x : Space;  h : ∀ (t : ℝ), HasDerivAt (fun t => A k (x + t • ee k)) (B k (x + t • ee k)) t;  s : ℝ
    --> ⊢ HasDerivAt (fun t => A k (x + t • ee k) * f (x + t • ee k) ^ 2) (G k (x + s • ee k)) s
    refine ((h s).mul (((t.d _).hasFDerivAt.comp_hasDerivAt s (ln x (ee k) s)).pow 2)).congr_deriv ?_
    --> ⊢ B k (x + s • ee k) * ((f ∘ fun t => x + t • ee k) ^ 2) s + A k (x + s • ee k) * (↑2 * (f ∘ fun t => x + t • ee k) s ^ (2 - 1) * (fderiv ℝ f (x + s • ee k)) (ee k)) = G k (x + s • ee k)
    simp [G]; /-> ⊢ A k (x + s • ee k) * (2 * f (x + s • ee k) * (fderiv ℝ f (x + s • ee k)) (ee k)) = A k (x + s • ee k) * (2 * (fderiv ℝ f (x + s • ee k)) (ee k)) * f (x + s • ee k) -/ ring
  have j := (integrable_finset_sum Finset.univ fun k _ => i k).div_const 2
  --> j : Integrable (fun x => (∑ i, G i x) / 2) volume
  have : Q V f ≤ ∫ x,K ee f x+(∑ k,G k x)/2 := by
    refine integral_mono_ae (t.q l) ((t.k _).add j) (h.mono fun x h => ?_)
    --> x : Space;  h : 2 * V x ≤ ∑ k, (B k x - A k x ^ 2)
    --> ⊢ (fun x => V x * f x ^ 2) x ≤ (fun x => K ee f x + (∑ k, G k x) / 2) x
    have a := mul_le_mul_of_nonneg_right h (sq_nonneg (f x))
    --> a : 2 * V x * f x ^ 2 ≤ (∑ k, (B k x - A k x ^ 2)) * f x ^ 2
    have b k := sq_nonneg (fderiv ℝ f x (ee k)+A k x*f x)
    --> b : ∀ (k : Fin 3), 0 ≤ ((fderiv ℝ f x) (ee k) + A k x * f x) ^ 2
    simp only [K,G,Fin.sum_univ_three] at a ⊢
    --> a : 2 * V x * f x ^ 2 ≤ (B 0 x - A 0 x ^ 2 + (B 1 x - A 1 x ^ 2) + (B 2 x - A 2 x ^ 2)) * f x ^ 2
    --> ⊢ V x * f x ^ 2 ≤ (fderiv ℝ f x) (ee 0) ^ 2 / 2 + (fderiv ℝ f x) (ee 1) ^ 2 / 2 + (fderiv ℝ f x) (ee 2) ^ 2 / 2 + (B 0 x * f x ^ 2 + A 0 x * (2 * (fderiv ℝ f x) (ee 0)) * f x + (B 1 x * f x ^ 2 + A 1 x * (2 * (fderiv ℝ f x) (ee 1)) * f x) + (B 2 x * f x ^ 2 + A 2 x * (2 * (fderiv ℝ f x) (ee 2)) * f x)) / 2
    linarith [b 0,b 1,b 2]
  rw [integral_add (t.k _) j,integral_div,integral_finset_sum _ fun k _ => i k] at this
  --> this : Q V f ≤ (∫ (a : Space), K ee f a) + (∑ i, ∫ (a : Space), G i a) / 2
  simpa [z] using this
lemma ns (x c : Space) : ‖x-c‖^2=∑ k,(x k-c k)^2 := by simp [EuclideanSpace.norm_sq_eq]
lemma u1 {x c : Space} (h : 0<‖x-c‖) : ∑ k,uu c k x^2=1 := by
  simp only [uu,div_pow,← Finset.sum_div,← ns]; /-> ⊢ ‖x - c‖ ^ 2 / ‖x - c‖ ^ 2 = 1 -/ field_simp
lemma hyd (c : Space) (s : ℝ) : Sb ee fun x => s*(1/‖x-c‖)-s^2/2 := by
  refine fld (fun k => (dc k s).mul (du c k)) (((lr c).mul s).sub (lc _)) ((off c).mono fun x h => le_of_eq ?_)
  --> x : Space;  h : 0 < ‖x - c‖
  --> ⊢ 2 * (s * (1 / ‖x - c‖) - s ^ 2 / 2) = ∑ k, (0 * uu c k x + s * ((1 - uu c k x ^ 2) / ‖x - c‖) - (s * uu c k x) ^ 2)
  have := u1 h
  --> this : ∑ k, uu c k x ^ 2 = 1
  simp only [Fin.sum_univ_three] at *
  --> this : uu c 0 x ^ 2 + uu c 1 x ^ 2 + uu c 2 x ^ 2 = 1
  --> ⊢ 2 * (s * (1 / ‖x - c‖) - s ^ 2 / 2) = 0 * uu c 0 x + s * ((1 - uu c 0 x ^ 2) / ‖x - c‖) - (s * uu c 0 x) ^ 2 + (0 * uu c 1 x + s * ((1 - uu c 1 x ^ 2) / ‖x - c‖) - (s * uu c 1 x) ^ 2) + (0 * uu c 2 x + s * ((1 - uu c 2 x ^ 2) / ‖x - c‖) - (s * uu c 2 x) ^ 2)
  linear_combination (s/‖x-c‖+s^2)*this
def P (Z w : ℝ) := ∀ p q : Space, 0<‖p-q‖ → Sb ee fun x => Z/‖p-q‖*(1/‖x-p‖+1/‖x-q‖)-w/‖p-q‖^2
lemma two (Z w k b c d : ℝ) (h0 : Z=k+b/2+c-d) (h1 : 0 ≤ w/2-k^2) (h2 : 0 ≤ w-2*k^2+2*(k-Z)-2*k*b-b^2/2)
    (h3 : ∀ y : ℝ,0 ≤ y → 0 ≤ 1-y → 0 ≤ w/2-3*c+2*d+5*d*y-y*(c-d*y)^2) : P Z w := by
  let a (s:ℝ) := k+b/(s+1)
  let a' (s:ℝ) := -b/(s+1)^2
  let g (t:ℝ) := d*t^3-c*t
  let g' (t:ℝ) := 3*d*t^2-c
  have key (s t : ℝ) (hs : 1 ≤ s) (ht : 0 ≤ 1-t^2) : 0 ≤ (s^2-1)*(a' s-a s^2)+2*s*a s-2*Z*s+(1-t^2)*(g' t-g t^2)-2*t*g t+w*(s^2-t^2)/2 := by
    have e : b^2/(s+1) ≤ b^2/2 := by gcongr; /-> ⊢ 2 ≤ s + 1 -/ linarith
    have m := sub_nonneg.2 hs
    --> m : 0 ≤ s - 1
    refine (add_nonneg (mul_nonneg ht (h3 _ (sq_nonneg t) ht)) (mul_nonneg m (add_nonneg (add_nonneg h2 (mul_nonneg h1 m)) (sub_nonneg.2 e)))).trans_eq ?_
    --> ⊢ (1 - t ^ 2) * (w / 2 - 3 * c + 2 * d + 5 * d * t ^ 2 - t ^ 2 * (c - d * t ^ 2) ^ 2) + (s - 1) * (w - 2 * k ^ 2 + 2 * (k - Z) - 2 * k * b - b ^ 2 / 2 + (w / 2 - k ^ 2) * (s - 1) + (b ^ 2 / 2 - b ^ 2 / (s + 1))) = …
    have : s+1≠0 := by linarith
    simp only [a,a',g,g',h0]; field_simp; ring
  intro p q hR
  --> p q : Space;  hR : 0 < ‖p - q‖
  --> ⊢ Sb ee fun x => Z / ‖p - q‖ * (1 / ‖x - p‖ + 1 / ‖x - q‖) - w / ‖p - q‖ ^ 2
  have RR := ns p q
  --> RR : ‖p - q‖ ^ 2 = ∑ k, (p.ofLp k - q.ofLp k) ^ 2
  generalize ‖p-q‖=R at *
  --> R : ℝ;  hR : 0 < R;  RR : R ^ 2 = ∑ k, (p.ofLp k - q.ofLp k) ^ 2
  --> ⊢ Sb ee fun x => Z / R * (1 / ‖x - p‖ + 1 / ‖x - q‖) - w / R ^ 2
  have A j := ((dc j R⁻¹).mul ((dn p j).add (dn q j))).comp a a' (by fun_prop) (continuous_const.div (by fun_prop) fun x => by positivity) (fun x =>
    (((hasDerivAt_const _ b).div ((hasDerivAt_id' _).add_const 1) (by positivity)).const_add k).congr_deriv (by simp [a']))
  --> A : ∀ (j : Fin 3), D j (fun x => a (R⁻¹ * (‖x - p‖ + ‖x - q‖))) fun x => a' (R⁻¹ * (‖x - p‖ + ‖x - q‖)) * (0 * (‖x - p‖ + ‖x - q‖) + R⁻¹ * (uu p j x + uu q j x))
  have dg t : HasDerivAt g (g' t) t := (((hasDerivAt_pow 3 t).const_mul d).sub ((hasDerivAt_id' t).const_mul c)).congr_deriv (by simp [g']; /-> t : ℝ  ⊢ d * (3 * t ^ 2) = 3 * d * t ^ 2 -/ ring)
  have B j := ((dc j R⁻¹).mul ((dn p j).add ((dc j (-1)).mul (dn q j)))).comp g g' (by fun_prop) (by simp only [g']; fun_prop) (fun x => dg _)
  --> B : ∀ (j : Fin 3), D j (fun x => g (R⁻¹ * (‖x - p‖ + -1 * ‖x - q‖))) fun x => g' (R⁻¹ * (‖x - p‖ + -1 * ‖x - q‖)) * (0 * (‖x - p‖ + -1 * ‖x - q‖) + R⁻¹ * (uu p j x + (0 * ‖x - q‖ + -1 * uu q j x)))
  refine fld (fun j => (dc j R⁻¹).mul (((A j).mul ((du p j).add (du q j))).add ((B j).mul ((du p j).add ((dc j (-1)).mul (du q j)))))) ((((lr p).add (lr q)).mul _).sub (lc _)) ?_
  clear A B
  filter_upwards [off p,off q] with x hp hq
  --> x : Space;  hp : 0 < ‖x - p‖;  hq : 0 < ‖x - q‖  ⊢ (long)
  have U := u1 hp
  --> U : ∑ k, uu p k x ^ 2 = 1  ⊢ (long)
  have V := u1 hq
  --> V : ∑ k, uu q k x ^ 2 = 1  ⊢ (long)
  have W : ∑ j,uu p j x*uu q j x=(‖x-p‖^2+‖x-q‖^2-R^2)/(2*‖x-p‖*‖x-q‖) := by
    simp only [RR,ns,uu,Fin.sum_univ_three]; field_simp; /-> ⊢ ((x.ofLp 0 - p.ofLp 0) * (x.ofLp 0 - q.ofLp 0) + (x.ofLp 1 - p.ofLp 1) * (x.ofLp 1 - q.ofLp 1) + (x.ofLp 2 - p.ofLp 2) * (x.ofLp 2 - q.ofLp 2)) * 2 = (x.ofLp 0 - p.ofLp 0) ^ 2 + (x.ofLp 1 - p.ofLp 1) ^ 2 + (x.ofLp 2 - p.ofLp 2) ^ 2 + ((x.ofLp 0 - q.ofLp 0) ^ 2 + (x.ofLp 1 - q.ofLp 1) ^ 2 + (x.ofLp 2 - q.ofLp 2) ^ 2) - ((p.ofLp 0 - q.ofLp 0) ^ 2 + (p.ofLp 1 - q.ofLp 1) ^ 2 + (p.ofLp 2 - q.ofLp 2) ^ 2) -/ ring
  have e : R=‖p-q‖ := (sq_eq_sq₀ hR.le (norm_nonneg _)).1 (by rw [RR,ns])
  have t1 : R ≤ ‖x-p‖+‖x-q‖ := by simpa only [e,dist_eq_norm] using dist_triangle_left p q x
  have t2 : |‖x-p‖+ -1*‖x-q‖| ≤ R := by
    have := abs_norm_sub_norm_le (x-p) (x-q)
    --> this : |‖x - p‖ - ‖x - q‖| ≤ ‖x - p - (x - q)‖
    rw [sub_sub_sub_cancel_left,norm_sub_rev q,← e] at this
    --> this : |‖x - p‖ - ‖x - q‖| ≤ R
    rwa [neg_one_mul,← sub_eq_add_neg]
  generalize ‖x-p‖=r at *
  --> r : ℝ;  hp : 0 < r;  W : ∑ j, uu p j x * uu q j x = (r ^ 2 + ‖x - q‖ ^ 2 - R ^ 2) / (2 * r * ‖x - q‖)
  --> t1 : R ≤ r + ‖x - q‖;  t2 : |r + -1 * ‖x - q‖| ≤ R  ⊢ (long)
  generalize ‖x-q‖=s at *
  --> s : ℝ;  hq : 0 < s;  W : ∑ j, uu p j x * uu q j x = (r ^ 2 + s ^ 2 - R ^ 2) / (2 * r * s)
  --> t1 : R ≤ r + s;  t2 : |r + -1 * s| ≤ R  ⊢ (long)
  have H := key (R⁻¹*(r+s)) (R⁻¹*(r+ -1*s)) ((one_le_inv_mul₀ hR).2 t1) (by
    --> ⊢ 0 ≤ 1 - (R⁻¹ * (r + -1 * s)) ^ 2
    rw [sub_nonneg,sq_le_one_iff_abs_le_one,abs_mul,abs_inv,abs_of_pos hR]; /-> ⊢ R⁻¹ * |r + -1 * s| ≤ 1 -/ exact (inv_mul_le_one₀ hR).2 t2)
  --> H : 0 ≤ ((R⁻¹ * (r + s)) ^ 2 - 1) * (a' (R⁻¹ * (r + s)) - a (R⁻¹ * (r + s)) ^ 2) + 2 * (R⁻¹ * (r + s)) * a (R⁻¹ * (r + s)) - 2 * Z * (R⁻¹ * (r + s)) + (1 - (R⁻¹ * (r + -1 * s)) ^ 2) * (g' (R⁻¹ * (r + -1 * s)) - g (R⁻¹ * (r + -1 * s)) ^ 2) - 2 * (R⁻¹ * (r + -1 * s)) * g (R⁻¹ * (r + -1 * s)) + w * ((R⁻¹ * (r + s)) ^ 2 - (R⁻¹ * (r + -1 * s)) ^ 2) / 2
  --> ⊢ (long)
  generalize a (R⁻¹*(r+s))=A at *
  --> A : ℝ
  --> H : 0 ≤ ((R⁻¹ * (r + s)) ^ 2 - 1) * (a' (R⁻¹ * (r + s)) - A ^ 2) + 2 * (R⁻¹ * (r + s)) * A - 2 * Z * (R⁻¹ * (r + s)) + … - … + …
  --> ⊢ (long)
  generalize a' (R⁻¹*(r+s))=A' at *
  --> A' : ℝ
  --> H : 0 ≤ ((R⁻¹ * (r + s)) ^ 2 - 1) * (A' - A ^ 2) + 2 * (R⁻¹ * (r + s)) * A - 2 * Z * (R⁻¹ * (r + s)) + … - … + …
  --> ⊢ (long)
  generalize g (R⁻¹*(r+ -1*s))=B at *
  --> B : ℝ
  --> H : 0 ≤ … + (1 - (R⁻¹ * (r + -1 * s)) ^ 2) * (g' (R⁻¹ * (r + -1 * s)) - B ^ 2) - 2 * (R⁻¹ * (r + -1 * s)) * B + …
  --> ⊢ (long)
  generalize g' (R⁻¹*(r+ -1*s))=B' at *
  --> B' : ℝ;  H : 0 ≤ … + (1 - (R⁻¹ * (r + -1 * s)) ^ 2) * (B' - B ^ 2) - 2 * (R⁻¹ * (r + -1 * s)) * B + …
  --> ⊢ (long)
  trans 3*((A+B)/r+(A-B)/s)/R+((A'+B'-(A+B)^2)/R^2-(A+B)/r/R)*(∑ j,uu p j x^2)+((A'+B'-(A-B)^2)/R^2-(A-B)/s/R)*(∑ j,uu q j x^2)+2*(A'-B'-A^2+B^2)/R^2*∑ j,uu p j x*uu q j x
  --> ⊢ 2 * (Z / R * (1 / r + 1 / s) - w / R ^ 2) ≤ 3 * ((A + B) / r + (A - B) / s) / R + ((A' + B' - (A + B) ^ 2) / R ^ 2 - (A + B) / r / R) * ∑ j, uu p j x ^ 2 + ((A' + B' - (A - B) ^ 2) / R ^ 2 - (A - B) / s / R) * ∑ j, uu q j x ^ 2 + 2 * (A' - B' - A ^ 2 + B ^ 2) / R ^ 2 * ∑ j, uu p j x * uu q j x
  · rw [U,V,W,← sub_nonneg]
    --> ⊢ 0 ≤ 3 * ((A + B) / r + (A - B) / s) / R + … * 1 + … * 1 + … * ((r ^ 2 + s ^ 2 - R ^ 2) / (2 * r * s)) - 2 * (Z / R * (1 / r + 1 / s) - w / R ^ 2)
    refine (div_nonneg H (mul_pos hp hq).le).trans_eq ?_
    --> ⊢ (((R⁻¹ * (r + s)) ^ 2 - 1) * (A' - A ^ 2) + 2 * (R⁻¹ * (r + s)) * A - 2 * Z * (R⁻¹ * (r + s)) + (1 - (R⁻¹ * (r + -1 * s)) ^ 2) * (B' - B ^ 2) - 2 * (R⁻¹ * (r + -1 * s)) * B + w * ((R⁻¹ * (r + s)) ^ 2 - (R⁻¹ * (r + -1 * s)) ^ 2) / 2) / (r * s) = …
    field_simp; /-> ⊢ 2 * (((r + s) ^ 2 - R ^ 2) * (A' - A ^ 2) + R * (r + s) * A * 2 - R * (r + s) * 2 * Z + (R ^ 2 - (r + -s) ^ 2) * (B' - B ^ 2) - R * 2 * (r + -s) * B) + w * ((r + s) ^ 2 - (r + -s) ^ 2) = 2 * (R * 3 * (s * (A + B) + r * (A - B)) + s * (r * (A' + B' - (A + B) ^ 2) - R * (A + B)) + r * (s * (A' + B' - (A - B) ^ 2) - R * (A - B)) + (A' - B' - A ^ 2 + B ^ 2) * (r ^ 2 + s ^ 2 - R ^ 2) - 2 * (R * Z * (s + r) - r * s * w)) -/ ring
  · apply le_of_eq; simp only [Fin.sum_univ_three]; ring
lemma p0 : P 0 0 := by apply two 0 0 0 0 0 0 <;> simp
lemma chord {a b u v z w : ℝ} (h : P a u) (k : P b v) (l : a<b) (h1 : a ≤ z) (h2 : z ≤ b) (h3 : (b-z)*u+(z-a)*v ≤ (b-a)*w) : P z w := by
  intro p q r f t
  --> p q : Space;  r : 0 < ‖p - q‖;  f : Space → ℝ;  t : Te f
  --> ⊢ Q (fun x => z / ‖p - q‖ * (1 / ‖x - p‖ + 1 / ‖x - q‖) - w / ‖p - q‖ ^ 2) f ≤ ∫ (x : Space), K ee f x
  have A := h p q r f t
  --> A : Q (fun x => a / ‖p - q‖ * (1 / ‖x - p‖ + 1 / ‖x - q‖) - u / ‖p - q‖ ^ 2) f ≤ ∫ (x : Space), K ee f x
  have B := k p q r f t
  --> B : Q (fun x => b / ‖p - q‖ * (1 / ‖x - p‖ + 1 / ‖x - q‖) - v / ‖p - q‖ ^ 2) f ≤ ∫ (x : Space), K ee f x
  rw [t.sub (((lr p).add (lr q)).mul _) (lc _),qm,qc] at A B ⊢
  --> A : a / ‖p - q‖ * Q (fun x => 1 / ‖x - p‖ + 1 / ‖x - q‖) f - u / ‖p - q‖ ^ 2 * ∫ (x : Space), f x ^ 2 ≤ ∫ (x : Space), K ee f x
  --> B : b / ‖p - q‖ * Q (fun x => 1 / ‖x - p‖ + 1 / ‖x - q‖) f - v / ‖p - q‖ ^ 2 * ∫ (x : Space), f x ^ 2 ≤ ∫ (x : Space), K ee f x
  --> ⊢ z / ‖p - q‖ * Q (fun x => 1 / ‖x - p‖ + 1 / ‖x - q‖) f - w / ‖p - q‖ ^ 2 * ∫ (x : Space), f x ^ 2 ≤ ∫ (x : Space), K ee f x
  have n : 0 ≤ (∫ x,f x^2)/‖p-q‖^2 := by positivity
  apply le_of_mul_le_mul_left _ (sub_pos.2 l)
  --> ⊢ (b - a) * (… - …) ≤ (b - a) * ∫ (x : Space), K ee f x
  linear_combination mul_le_mul_of_nonneg_left A (sub_nonneg.2 h2)+mul_le_mul_of_nonneg_left B (sub_nonneg.2 h1)+mul_le_mul_of_nonneg_left h3 n
def F (Z L r : ℝ) := Z*(max (1-(r/L)^4) 0)^2
def F' (Z L r : ℝ) := -8*Z*max (1-(r/L)^4) 0*r^3/L^4
lemma dm (x : ℝ) : HasDerivAt (fun x : ℝ => max x 0^2) (2*max x 0) x := …  -- left out, as it's much like another proof
lemma dF (Z L r) : HasDerivAt (F Z L) (F' Z L r) r :=
  (((dm _).comp r ((((hasDerivAt_id' r).div_const L).fun_pow 4).const_sub 1)).const_mul Z).congr_deriv (by simp [F']; /-> ⊢ -(Z * (2 * max (1 - (r / L) ^ 4) 0 * (4 * (r / L) ^ 3 * L⁻¹))) = -(8 * Z * max (1 - (r / L) ^ 4) 0 * r ^ 3) / L ^ 4 -/ ring)
def lo (Z L r : ℝ) := (Z-F Z L r)/r-F' Z L r/2+F Z L r^2/2
lemma rad (Z L : ℝ) (c : Space) : ∃ B : Fin 3 → Space → ℝ, (∀ k,D k (fun x => F Z L ‖x-c‖*uu c k x) (B k)) ∧ ∀ᵐ x,∑ k,(B k x-(F Z L ‖x-c‖*uu c k x)^2)=2*(Z*(1/‖x-c‖)-lo Z L ‖x-c‖) := by
  refine ⟨_,fun k => ((dn c k).comp (F Z L) (F' Z L) (by fun_prop) (by unfold F'; fun_prop) fun x => dF _ _ _).mul (du c k),(off c).mono fun x h => ?_⟩
  --> x : Space;  h : 0 < ‖x - c‖
  --> ⊢ ∑ k, (F' Z L ‖x - c‖ * uu c k x * uu c k x + F Z L ‖x - c‖ * ((1 - uu c k x ^ 2) / ‖x - c‖) - (F Z L ‖x - c‖ * uu c k x) ^ 2) = …
  have := u1 h
  --> this : ∑ k, uu c k x ^ 2 = 1
  simp only [Fin.sum_univ_three,lo] at *
  --> this : uu c 0 x ^ 2 + uu c 1 x ^ 2 + uu c 2 x ^ 2 = 1  ⊢ (long)
  linear_combination (F' Z L ‖x-c‖-F Z L ‖x-c‖/‖x-c‖-F Z L ‖x-c‖^2)*this
lemma outs (Z L m r : ℝ) (h : m ≤ r) (z : 0 ≤ Z) (l : 0<L) (k : L ≤ m) : F Z L r=0 ∧ lo Z L r ≤ Z/m := by
  have : max (1-(r/L)^4) 0=0 := max_eq_right (sub_nonpos.2 (one_le_pow₀ ((one_le_div l).2 (k.trans h))))
  simp [lo,F,F',this]; /-> ⊢ Z / r ≤ Z / m -/ exact div_le_div_of_nonneg_left z (by linarith) h
lemma ins (Z L r : ℝ) (h : 0<r) (k : r ≤ L) : lo Z L r=Z/L*(6*(r/L)^3-5*(r/L)^7)+Z^2/2*(1-(r/L)^4)^4 := by
  have l := h.trans_le k
  --> l : 0 < L
  have : max (1-(r/L)^4) 0=1-(r/L)^4 := max_eq_left (sub_nonneg.2 (pow_le_one₀ (by positivity) ((div_le_one l).2 k)))
  simp only [lo,F,F',this]; field_simp; /-> ⊢ Z * (L ^ 8 * ((L ^ 8 - (L ^ 4 - r ^ 4) ^ 2) * 2 - -(r ^ 4 * (L ^ 4 - r ^ 4) * 8)) + Z * r * (L ^ 4 - r ^ 4) ^ 4) = Z * r * (r ^ 3 * L ^ 8 * 2 * (L ^ 4 * 6 - r ^ 4 * 5) + Z * (L ^ 4 - r ^ 4) ^ 4) -/ ring
lemma tri (x p q : Space) (d : ℝ) (h : d^2 ≤ ∑ k,(p k-q k)^2) : d ≤ ‖x-p‖+‖x-q‖ := by
  rw [← ns] at h
  exact (abs_le_of_sq_le_sq' h (norm_nonneg _)).2.trans (by simpa only [dist_eq_norm] using dist_triangle_left p q x)
lemma p1 : P (2/5) (5769/20000) := two _ _ (4747/12500) (-2767/50000) (2419/50000) (47/100000) (by norm_num) (by norm_num) (by norm_num) fun y a b => by linarith [sq_nonneg (y-0),mul_nonneg a b,mul_nonneg (sq_nonneg y) b]
lemma p2 : P (4/5) (99667/100000) := two _ _ (2206/3125) (-7013/50000) (8491/50000) (561/100000) (by norm_num) (by norm_num) (by norm_num) fun y a b => by linarith [sq_nonneg (y-2631/12500),mul_nonneg a b,mul_nonneg (sq_nonneg y) b]

-- Left out here: 46 repetitive declarations (p3, p4, p5, …, p48).
lemma allP (z : ℝ) (h : 0≤z) : P z ((51139/100000)*z^2+(49/40)*z) := by
  rcases le_total z (2/5) with k|k
  · exact chord p0 p1 (by norm_num) h k (by linarith only [h,k,sq_nonneg (z-0)])
  replace h := k
  rcases le_total z (4/5) with k|k
  · exact chord p1 p2 (by norm_num) h k (by linarith only [h,k,sq_nonneg (z-54555/102278)])
  replace h := k
  rcases le_total z (6/5) with k|k
  · exact chord p2 p3 (by norm_num) h k (by linarith only [h,k,sq_nonneg (z-59905/51139)])
  replace h := k
  rcases le_total z (8/5) with k|k
  · exact chord p3 p4 (by norm_num) h k (by linarith only [h,k,sq_nonneg (z-8/5)])
  replace h := k
  rcases le_total z (9/5) with k|k
  · exact chord p4 p5 (by norm_num) h k (by linarith only [h,k,sq_nonneg (z-9/5)])
  replace h := k
  rcases le_total z (2) with k|k
  · exact chord p5 p6 (by norm_num) h k (by linarith only [h,k,sq_nonneg (z-2)])
  replace h := k
  rcases le_total z (21/10) with k|k
  · exact chord p6 p7 (by norm_num) h k (by linarith only [h,k,sq_nonneg (z-21/10)])
  … (24 more lines like those above)
  replace h := k
  rcases le_total z (3) with k|k
  · exact chord p15 p16 (by norm_num) h k (by linarith only [h,k,sq_nonneg (z-150080/51139)])
  replace h := k
  rcases le_total z (31/10) with k|k
  … (25 more lines like those above)
  replace h := k
  rcases le_total z (4) with k|k
  · exact chord p25 p26 (by norm_num) h k (by linarith only [h,k,sq_nonneg (z-39/10)])
  replace h := k
  rcases le_total z (43/10) with k|k
  … (64 more lines like those above)
  replace h := k
  exact two _ _ (z/2) 0 (z/2) 0 (by ring) (by nlinarith only [h]) (by nlinarith only [h]) fun y a b => by nlinarith only [h,mul_nonneg b (sq_nonneg z)]
def cc : Fin 5 → Space := ![!₂[0, 0, -1.468],!₂[2.898, 0, 1.754],!₂[-2.898, 0, 1.754],!₂[2.465, 0, -2.326],!₂[-2.465, 0, -2.326]]
def zz : Fin 5 → ℕ := ![4, 3, 3, 1, 1]
def vn (x : Space) : ℝ := ∑ a,(zz a:ℝ)*(1/‖x-cc a‖)
set_option maxHeartbeats 4000000 in
lemma geo (r0 r1 r2 r3 r4 : ℝ) (h0 : 0<r0) (h1 : 0<r1) (h2 : 0<r2) (h3 : 0<r3) (h4 : 0<r4) (d10 : 4333/1000≤r1+r0) (d20 : 4333/1000≤r2+r0) (d21 : 1449/250≤r2+r1) (d30 : 261/100≤r3+r0) (d31 : 2051/500≤r3+r1) (d32 : 3369/500≤r3+r2) (d40 : 261/100≤r4+r0) (d41 : 3369/500≤r4+r1) (d42 : 2051/500≤r4+r2) (d43 : 493/100≤r4+r3) : (∀ u0 u1 u2 u3 u4 : ℝ,(F 4 (2) r0*u0+F 3 (2) r1*u1+F 3 (2) r2*u2+F 1 (3/5) r3*u3+F 1 (3/5) r4*u4)^2=(F 4 (2) r0*u0)^2+(F 3 (2) r1*u1)^2+(F 3 … (the rest is mostly numbers)
lemma one : Sb ee fun x => vn x-(272/25) := by
  obtain ⟨B0,d0,e0⟩ := rad 4 (2) (cc 0)
  --> B0 : Fin 3 → Space → ℝ;  d0 : ∀ (k : Fin 3), D k (fun x => F 4 2 ‖x - cc 0‖ * uu (cc 0) k x) (B0 k)
  --> e0 : ∀ᵐ (x : Space), ∑ k, (B0 k x - (F 4 2 ‖x - cc 0‖ * uu (cc 0) k x) ^ 2) = 2 * (4 * (1 / ‖x - cc 0‖) - lo 4 2 ‖x - cc 0‖)
  obtain ⟨B1,d1,e1⟩ := rad 3 (2) (cc 1)
  --> B1 : Fin 3 → Space → ℝ;  d1 : ∀ (k : Fin 3), D k (fun x => F 3 2 ‖x - cc 1‖ * uu (cc 1) k x) (B1 k)
  --> e1 : ∀ᵐ (x : Space), ∑ k, (B1 k x - (F 3 2 ‖x - cc 1‖ * uu (cc 1) k x) ^ 2) = 2 * (3 * (1 / ‖x - cc 1‖) - lo 3 2 ‖x - cc 1‖)
  obtain ⟨B2,d2,e2⟩ := rad 3 (2) (cc 2)
  --> B2 : Fin 3 → Space → ℝ;  d2 : ∀ (k : Fin 3), D k (fun x => F 3 2 ‖x - cc 2‖ * uu (cc 2) k x) (B2 k)
  --> e2 : ∀ᵐ (x : Space), ∑ k, (B2 k x - (F 3 2 ‖x - cc 2‖ * uu (cc 2) k x) ^ 2) = 2 * (3 * (1 / ‖x - cc 2‖) - lo 3 2 ‖x - cc 2‖)
  obtain ⟨B3,d3,e3⟩ := rad 1 (3/5) (cc 3)
  --> B3 : Fin 3 → Space → ℝ
  --> d3 : ∀ (k : Fin 3), D k (fun x => F 1 (3 / 5) ‖x - cc 3‖ * uu (cc 3) k x) (B3 k)
  --> e3 : ∀ᵐ (x : Space), ∑ k, (B3 k x - (F 1 (3 / 5) ‖x - cc 3‖ * uu (cc 3) k x) ^ 2) = 2 * (1 * (1 / ‖x - cc 3‖) - lo 1 (3 / 5) ‖x - cc 3‖)
  obtain ⟨B4,d4,e4⟩ := rad 1 (3/5) (cc 4)
  --> B4 : Fin 3 → Space → ℝ
  --> d4 : ∀ (k : Fin 3), D k (fun x => F 1 (3 / 5) ‖x - cc 4‖ * uu (cc 4) k x) (B4 k)
  --> e4 : ∀ᵐ (x : Space), ∑ k, (B4 k x - (F 1 (3 / 5) ‖x - cc 4‖ * uu (cc 4) k x) ^ 2) = 2 * (1 * (1 / ‖x - cc 4‖) - lo 1 (3 / 5) ‖x - cc 4‖)
  refine fld (fun k => ((((d0 k).add (d1 k)).add (d2 k)).add (d3 k)).add (d4 k)) ((ls _ fun a _ => (lr _).mul _).sub (lc _)) ?_
  --> ⊢ ∀ᵐ (x : Space), 2 * (vn x - 272 / 25) ≤ ∑ k, (B0 k x + B1 k x + B2 k x + B3 k x + B4 k x - (F 4 2 ‖x - cc 0‖ * uu (cc 0) k x + F 3 2 ‖x - cc 1‖ * uu (cc 1) k x + F 3 2 ‖x - cc 2‖ * uu (cc 2) k x + F 1 (3 / 5) ‖x - cc 3‖ * uu (cc 3) k x + F 1 (3 / 5) ‖x - cc 4‖ * uu (cc 4) k x) ^ 2)
  filter_upwards [e0,e1,e2,e3,e4,ae_all_iff.2 fun a => off (cc a)] with x a b c d e h
  --> x : Space
  --> a : ∑ k, (B0 k x - (F 4 2 ‖x - cc 0‖ * uu (cc 0) k x) ^ 2) = 2 * (4 * (1 / ‖x - cc 0‖) - lo 4 2 ‖x - cc 0‖)
  --> b : ∑ k, (B1 k x - (F 3 2 ‖x - cc 1‖ * uu (cc 1) k x) ^ 2) = 2 * (3 * (1 / ‖x - cc 1‖) - lo 3 2 ‖x - cc 1‖)
  --> c : ∑ k, (B2 k x - (F 3 2 ‖x - cc 2‖ * uu (cc 2) k x) ^ 2) = 2 * (3 * (1 / ‖x - cc 2‖) - lo 3 2 ‖x - cc 2‖)
  --> d : ∑ k, (B3 k x - (F 1 (3 / 5) ‖x - cc 3‖ * uu (cc 3) k x) ^ 2) = 2 * (1 * (1 / ‖x - cc 3‖) - lo 1 (3 / 5) ‖x - cc 3‖)
  --> e : ∑ k, (B4 k x - (F 1 (3 / 5) ‖x - cc 4‖ * uu (cc 4) k x) ^ 2) = 2 * (1 * (1 / ‖x - cc 4‖) - lo 1 (3 / 5) ‖x - cc 4‖)
  --> h : ∀ (i : Fin 5), 0 < ‖x - cc i‖
  obtain ⟨p,q⟩ := geo _ _ _ _ _ (h 0) (h 1) (h 2) (h 3) (h 4) (tri _ _ _ _ (by simp [cc,Fin.sum_univ_three]; norm_num)) (tri _ _ _ _ (by simp [cc,Fin.sum_univ_three]; norm_num)) (tri _ _ _ _ (by simp [cc,Fin.sum_univ_three]; norm_num)) (tri _ _ _ _ (by simp [cc,Fin.sum_univ_three]; norm_num)) (tri _ _ _ _ (by simp [cc,Fin.sum_univ_three]; norm_num)) (tri _ _ _ _ (by simp [cc,Fin.sum_univ_three]; norm_num)) (tri _ _ _ _ (by simp [cc,Fin.sum_univ_three]; norm_num)) (tri _ _ _ _ (by simp [cc,Fin.sum_univ_three]; norm_num)) (tri _ _ _ _ (by simp [cc,Fin.sum_univ_three]; norm_num)) (tri _ _ _ _ (by simp [cc,Fin.sum_univ_three]; /-> ⊢ (493 / 100) ^ 2 ≤ (-2.465 - 2.465) ^ 2 -/ norm_num))
  --> p : ∀ (u0 u1 u2 u3 u4 : ℝ), (F 4 2 ‖x - cc 0‖ * u0 + F 3 2 ‖x - cc 1‖ * u1 + F 3 2 ‖x - cc 2‖ * u2 + F 1 (3 / 5) ‖x - cc 3‖ * u3 + F 1 (3 / 5) ‖x - cc 4‖ * u4) ^ 2 = (F 4 2 ‖x - cc 0‖ * u0) ^ 2 + (F 3 2 ‖x - cc 1‖ * u1) ^ 2 + (F 3 2 ‖x - cc 2‖ * u2) ^ 2 + (F 1 (3 / 5) ‖x - cc 3‖ * u3) ^ 2 + (F 1 (3 / 5) ‖x - cc 4‖ * u4) ^ 2
  --> q : lo 4 2 ‖x - cc 0‖ + lo 3 2 ‖x - cc 1‖ + lo 3 2 ‖x - cc 2‖ + lo 1 (3 / 5) ‖x - cc 3‖ + lo 1 (3 / 5) ‖x - cc 4‖ ≤ 272 / 25
  have v : vn x=4*(1/‖x-cc 0‖)+3*(1/‖x-cc 1‖)+3*(1/‖x-cc 2‖)+1*(1/‖x-cc 3‖)+1*(1/‖x-cc 4‖) := by simp [vn,zz,Fin.sum_univ_five]
  simp only [p,Fin.sum_univ_three] at a b c d e ⊢
  --> a : B0 0 x - (F 4 2 ‖x - cc 0‖ * uu (cc 0) 0 x) ^ 2 + (B0 1 x - (F 4 2 ‖x - cc 0‖ * uu (cc 0) 1 x) ^ 2) + (B0 2 x - (F 4 2 ‖x - cc 0‖ * uu (cc 0) 2 x) ^ 2) = …
  --> b : B1 0 x - (F 3 2 ‖x - cc 1‖ * uu (cc 1) 0 x) ^ 2 + (B1 1 x - (F 3 2 ‖x - cc 1‖ * uu (cc 1) 1 x) ^ 2) + (B1 2 x - (F 3 2 ‖x - cc 1‖ * uu (cc 1) 2 x) ^ 2) = …
  --> c : B2 0 x - (F 3 2 ‖x - cc 2‖ * uu (cc 2) 0 x) ^ 2 + (B2 1 x - (F 3 2 ‖x - cc 2‖ * uu (cc 2) 1 x) ^ 2) + (B2 2 x - (F 3 2 ‖x - cc 2‖ * uu (cc 2) 2 x) ^ 2) = …
  --> d : B3 0 x - (F 1 (3 / 5) ‖x - cc 3‖ * uu (cc 3) 0 x) ^ 2 + (B3 1 x - (F 1 (3 / 5) ‖x - cc 3‖ * uu (cc 3) 1 x) ^ 2) + (B3 2 x - (F 1 (3 / 5) ‖x - cc 3‖ * uu (cc 3) 2 x) ^ 2) = …
  --> e : B4 0 x - (F 1 (3 / 5) ‖x - cc 4‖ * uu (cc 4) 0 x) ^ 2 + (B4 1 x - (F 1 (3 / 5) ‖x - cc 4‖ * uu (cc 4) 1 x) ^ 2) + (B4 2 x - (F 1 (3 / 5) ‖x - cc 4‖ * uu (cc 4) 2 x) ^ 2) = …
  --> ⊢ (long)
  linarith only [a,b,c,d,e,q,v]
abbrev X (n : ℕ) := Fin n → Space
def ev {n} (i : Fin n) (k : Fin 3) : X n := Pi.single i (ee k)
section
variable {n : ℕ} (i : Fin (n+1))
def J (y : X n) (z : Space) : X (n+1) := i.insertNth z y
def je : X n × Space ≃ᵐ X (n+1) := MeasurableEquiv.prodComm.trans (MeasurableEquiv.piFinSuccAbove (fun _ => Space) i).symm
lemma jm : MeasurePreserving (je i) (volume.prod volume) volume :=
  (volume_preserving_piFinSuccAbove (fun _ => Space) i).symm.comp Measure.measurePreserving_swap
lemma ji {f : X (n+1) → ℝ} (h : Integrable f) : Integrable (fun p : X n×Space => f (J i p.1 p.2)) (volume.prod volume) := (jm i).integrable_comp_of_integrable h
lemma jint (f : X (n+1) → ℝ) : ∫ x,f x=∫ p : X n×Space,f (J i p.1 p.2) ∂volume.prod volume := ((jm i).integral_comp' f).symm
lemma jp {f : X (n+1) → ℝ} (a : X n → ℝ) (b : Space → ℝ) (h : ∀ y z,f (J i y z)=a y*b z) : ∫ x,f x=(∫ y,a y)*∫ z,b z := by
  rw [jint i]; simp only [h]; /-> ⊢ ∫ (p : X n × Space), a p.1 * b p.2 ∂volume.prod volume = (∫ (y : X n), a y) * ∫ (z : Space), b z -/ exact integral_prod_mul a b
@[simp] lemma j1 (y z) : J i y z i=z := by simp [J]
@[simp] lemma j2 (y z j) : J i y z (i.succAbove j)=y j := by simp [J]
lemma tz {f} (h : Te f) (y) : Te fun z => f (J i y z) := by
  refine ⟨h.1.comp (contDiff_pi.2 ?_),HasCompactSupport.intro (h.2.image (continuous_apply i)) fun z a => ?_⟩
  --> ⊢ ∀ (i_1 : Fin (n + 1)), ContDiff ℝ ↑⊤ fun x => J i y x i_1
  · rw [i.forall_iff_succAbove]; simp only [j1,j2]; /-> ⊢ (ContDiff ℝ ↑⊤ fun x => x) ∧ ∀ (i : Fin n), ContDiff ℝ ↑⊤ fun x => y i -/ exact ⟨by fun_prop,fun _ => by fun_prop⟩
  --> z : Space;  a : z ∉ (fun p => p i) '' tsupport f  ⊢ f (J i y z) = 0
  · by_contra b; /-> b : ¬f (J i y z) = 0  ⊢ False -/ exact a ⟨_,subset_tsupport f b,by simp⟩
lemma ty {f} (h : Te f) (z) : Te fun y => f (J i y z) := by
  refine ⟨h.1.comp (contDiff_pi.2 ?_),HasCompactSupport.intro (IsCompact.image h.2 (f:=fun (x : X (n+1)) j => x (i.succAbove j)) (by fun_prop)) fun z a => ?_⟩
  --> ⊢ ∀ (i_1 : Fin (n + 1)), ContDiff ℝ ↑⊤ fun x => J i x z i_1
  · rw [i.forall_iff_succAbove]; simp only [j1,j2]; /-> ⊢ (ContDiff ℝ ↑⊤ fun x => z) ∧ ∀ (i : Fin n), ContDiff ℝ ↑⊤ fun x => x i -/ exact ⟨by fun_prop,fun _ => by fun_prop⟩
  --> z : X n;  a : z ∉ (fun x j => x (i.succAbove j)) '' tsupport f  ⊢ f (J i z z✝) = 0
  · by_contra b; /-> b : ¬f (J i z z✝) = 0  ⊢ False -/ exact a ⟨_,subset_tsupport f b,by simp⟩
lemma kz {f} (h : Te f) (y z) : K (ev i) f (J i y z)=K ee (fun z => f (J i y z)) z := by
  have (t:ℝ) (k) : J i y z+t•ev i k=J i y (z+t•ee k) := by
    rw [funext_iff,i.forall_iff_succAbove]; /-> ⊢ (J i y z + t • ev i k) i = J i y (z + t • ee k) i ∧ ∀ (i_1 : Fin n), (J i y z + t • ev i k) (i.succAbove i_1) = J i y (z + t • ee k) (i.succAbove i_1) -/ simp [ev]
  simp only [K,← (h.d _).lineDeriv_eq_fderiv,← ((tz i h y).d _).lineDeriv_eq_fderiv,lineDeriv,this]
lemma ky {f} (h : Te f) (y z j) : K (ev (i.succAbove j)) f (J i y z)=K (ev j) (fun y => f (J i y z)) y := by
  have (t:ℝ) (k) : J i y z+t•ev (i.succAbove j) k=J i (y+t•ev j k) z := by
    rw [funext_iff,i.forall_iff_succAbove]; /-> ⊢ (J i y z + t • ev (i.succAbove j) k) i = J i (y + t • ev j k) z i ∧ ∀ (i_1 : Fin n), (J i y z + t • ev (i.succAbove j) k) (i.succAbove i_1) = J i (y + t • ev j k) z (i.succAbove i_1) -/ simp [ev,Pi.single_apply]
  simp only [K,← (h.d _).lineDeriv_eq_fderiv,← ((ty i h z).d _).lineDeriv_eq_fderiv,lineDeriv,this]
lemma lft {V} (l : LI V) (h : ∀ᵐ y,Sb ee fun z => V (J i y z)) : Sb (ev i) V := by
  intro f t
  --> f : X (n + 1) → ℝ;  t : Te f  ⊢ Q V f ≤ ∫ (x : X (n + 1)), K (ev i) f x
  have a := ji i (t.q l)
  --> a : Integrable (fun p => V (J i p.1 p.2) * f (J i p.1 p.2) ^ 2) (volume.prod volume)
  have b := ji i (t.k (ev i))
  --> b : Integrable (fun p => K (ev i) f (J i p.1 p.2)) (volume.prod volume)
  rw [Q,jint i,jint i,integral_prod _ a,integral_prod _ b]
  --> ⊢ ∫ (x : X n) (y : Space), V (J i (x, y).1 (x, y).2) * f (J i (x, y).1 (x, y).2) ^ 2 ≤ ∫ (x : X n) (y : Space), K (ev i) f (J i (x, y).1 (x, y).2)
  refine integral_mono_ae a.integral_prod_left b.integral_prod_left (h.mono fun y h => ?_)
  --> y : X n;  h : Sb ee fun z => V (J i y z)
  --> ⊢ (fun x => ∫ (y : Space), …) y ≤ (fun x => ∫ (y : Space), K (ev i) f (J i (x, y).1 (x, y).2)) y
  simp only [kz i t]; /-> ⊢ ∫ (y_1 : Space), V (J i y y_1) * f (J i y y_1) ^ 2 ≤ ∫ (y_1 : Space), K ee (fun z => f (J i y z)) y_1 -/ exact h _ (tz i t y)
lemma lgen (c : X n → Space) (hc : Continuous c) : LI fun x : X (n+1) => 1/‖x i-c (fun j => x (i.succAbove j))‖ := by
  refine locallyIntegrable_iff.2 fun s h => ?_
  --> s : Set (X (n + 1));  h : IsCompact s
  --> ⊢ IntegrableOn (fun x => 1 / ‖x i - c fun j => x (i.succAbove j)‖) s volume
  have A := h.image (f:=fun (x : X (n+1)) j => x (i.succAbove j)) (by fun_prop)
  --> A : IsCompact ((fun x j => x (i.succAbove j)) '' s)
  have B := h.image (f:=fun x : X (n+1) => x i-c (fun j => x (i.succAbove j))) (by fun_prop)
  --> B : IsCompact ((fun x => x i - c fun j => x (i.succAbove j)) '' s)
  have a := ((LocallyIntegrable.integrableOn_isCompact (lc 1) A).integrable_indicator A.measurableSet).mul_prod ((LocallyIntegrable.integrableOn_isCompact l0 B).integrable_indicator B.measurableSet)
  --> a : Integrable (fun z => ((fun x j => x (i.succAbove j)) '' s).indicator (fun x => 1) z.1 * ((fun x => x i - c fun j => x (i.succAbove j)) '' s).indicator (fun x => 1 / ‖x‖) z.2) (volume.prod volume)
  have m := (MeasurePreserving.id (volume : Measure (X n))).skew_product (g:=fun y z => z-c y) (by apply Continuous.measurable; fun_prop) (ae_of_all _ fun y => (measurePreserving_sub_right volume (c y)).map_eq)
  --> m : MeasurePreserving (fun p => (id p.1, p.2 - c p.1)) (volume.prod volume) (volume.prod volume)
  refine ((m.comp (jm i).symm).integrable_comp_of_integrable a).integrableOn.congr_fun (fun x hx => ?_) h.measurableSet
  --> x : X (n + 1);  hx : x ∈ s
  --> ⊢ ((fun z => ((fun x j => x (i.succAbove j)) '' s).indicator (fun x => 1) z.1 * ((fun x => x i - c fun j => x (i.succAbove j)) '' s).indicator (fun x => 1 / ‖x‖) z.2) ∘ (fun p => (id p.1, p.2 - c p.1)) ∘ ⇑(je i).symm) x = …
  have e : (je i).symm x=(fun j => x (i.succAbove j),x i) := rfl
  simp only [Function.comp,e,id]
  --> ⊢ (… (fun x => 1) fun j => x (i.succAbove j)) * … (fun x => 1 / ‖x‖) (x i - c fun j => x (i.succAbove j)) = …
  rw [Set.indicator_of_mem,Set.indicator_of_mem,one_mul] <;> exact ⟨x,hx,rfl⟩
lemma lpair (j) (h : j≠i) : LI fun x : X (n+1) => 1/‖x i-x j‖ := by
  obtain ⟨k,rfl⟩ := Fin.exists_succAbove_eq h
  --> k : Fin n;  h : i.succAbove k ≠ i  ⊢ LI fun x => 1 / ‖x i - x (i.succAbove k)‖
  exact lgen i (fun y => y k) (by fun_prop)
lemma lv : LI fun x : X (n+1) => vn (x i) := ls _ fun a _ => (lgen i (fun _ => cc a) continuous_const).mul _
lemma apart (j) (h : j≠i) : ∀ᵐ x : X (n+1),0<‖x i-x j‖ := by
  obtain ⟨k,rfl⟩ := Fin.exists_succAbove_eq h
  --> k : Fin n;  h : i.succAbove k ≠ i  ⊢ ∀ᵐ (x : X (n + 1)), 0 < ‖x i - x (i.succAbove k)‖
  have : ∀ᵐ p : X n×Space ∂volume.prod volume,0<‖p.2-p.1 k‖ :=
    (Measure.ae_prod_iff_ae_ae (measurableSet_lt (by fun_prop) (by fun_prop))).2 (ae_of_all _ fun y => off (y k))
  exact (jm i).symm.quasiMeasurePreserving.ae this
end
def ve (x : X 12) := ∑ i,∑ j∈Finset.Iio i,1/‖x i-x j‖
lemma lrow (i : Fin 12) : LI fun x : X 12 => ∑ j∈Finset.Iio i,1/‖x i-x j‖ := ls _ fun j h => lpair i j (Finset.mem_Iio.1 h).ne
lemma lve : LI ve := ls _ fun i _ => lrow i
abbrev mo := molecule 12 6 nuclei
abbrev nr := nuclearRepulsion nuclei
lemma pm : mo.potential=fun x => ve x-(∑ i,vn (x i))+nr := by
  have (z : Space) : (nuclei.map fun n => n.1/‖z-n.2‖).sum=vn z := by simp [nuclei,vn,cc,zz,Fin.sum_univ_succ,div_eq_mul_inv]
  simp only [mo,molecule,coulomb,this,Finset.sum_sub_distrib,ve]
lemma lvs : LI fun x : X 12 => ∑ i,vn (x i) := ls _ fun i _ => lv i
lemma lm : LI mo.potential := by rw [pm]; /-> ⊢ LI fun x => ve x - ∑ i, vn (x i) + nr -/ exact (lve.sub lvs).add (lc _)
lemma en {n} (S : Particles n) (m : ∀ i,S.mass i=1) (l : LI S.potential) {f} (t : Te f) : S.energy f=(∑ i,∫ x,K (ev i) f x)+Q S.potential f := by
  have (x : X n) : kinetic S.mass f x=∑ i,K (ev i) f x := by simp only [kinetic,m,mul_one,K,ev]
  simp only [Particles.energy,this]
  --> ⊢ ∫ (x : Fin n → Space), ∑ i, K (ev i) f x + S.potential x * f x ^ 2 = …
  rw [integral_add (integrable_finset_sum _ fun i _ => t.k _) (t.q l),integral_finset_sum _ fun i _ => t.k _,Q]
lemma em1 {f} (t : Te f) : mo.energy f=(∑ i,∫ x,K (ev i) f x)+(Q ve f-(∑ i,Q (fun x => vn (x i)) f)+nr*∫ x,f x^2) := by
  rw [en mo (fun _ => rfl) lm t,pm,t.add (lve.sub lvs) (lc _),t.sub lve lvs,qc,t.sum _ fun i _ => lv i]
lemma bare {f} (t : Te f) : (nr-12*(272/25))*(∫ x,f x^2)+Q ve f ≤ mo.energy f := by
  have (i : Fin 12) : Q (fun x => vn (x i)) f-(272/25)*(∫ x,f x^2) ≤ ∫ x,K (ev i) f x := by
    have := lft i ((lv i).sub (lc (272/25))) (ae_of_all _ fun y => by simpa only [j1] using one) f t
    --> this : Q (fun x => vn (x i) - 272 / 25) f ≤ ∫ (x : X (11 + 1)), K (ev i) f x
    rwa [t.sub (lv i) (lc _),qc] at this
  have := Finset.sum_le_sum (s:=.univ) fun i _ => this i
  --> this : ∑ i, (Q (fun x => vn (x i)) f - 272 / 25 * ∫ (x : X 12), f x ^ 2) ≤ ∑ i, ∫ (x : X 12), K (ev i) f x
  simp [Finset.sum_sub_distrib] at this
  --> this : ∑ x, Q (fun x_1 => vn (x_1 x)) f ≤ (∑ i, ∫ (x : X 12), K (ev i) f x) + 12 * (272 / 25 * ∫ (x : X 12), f x ^ 2)
  rw [em1 t]; /-> ⊢ … ≤ (∑ i, ∫ (x : X 12), K (ev i) f x) + (Q ve f - ∑ i, Q (fun x => vn (x i)) f + nr * ∫ (x : Fin 12 → Space), f x ^ 2) -/ linarith
lemma st {n} {S : Particles n} {f} (h : S.IsState f) : Te f := ⟨h.1,h.2.1⟩
lemma gm {f} (h : mo.IsState f) : mo.groundEnergy ≤ mo.energy f := by
  refine csInf_le ⟨nr-12*(272/25),?_⟩ ⟨f,h,rfl⟩
  --> ⊢ nr - 12 * (272 / 25) ∈ lowerBounds (mo.energy '' {ψ | mo.IsState ψ})
  rintro _ ⟨g,k,rfl⟩
  --> g : (Fin 12 → Space) → ℝ;  k : g ∈ {ψ | mo.IsState ψ}  ⊢ nr - 12 * (272 / 25) ≤ mo.energy g
  have a := bare (st k)
  --> a : ((nr - 12 * (272 / 25)) * ∫ (x : X 12), g x ^ 2) + Q ve g ≤ mo.energy g
  have : 0 ≤ Q ve g := by unfold Q ve; /-> ⊢ 0 ≤ ∫ (x : X 12), (∑ i, ∑ j < i, 1 / ‖x i - x j‖) * g x ^ 2 -/ positivity
  rw [k.2.2.2] at a; /-> a : (nr - 12 * (272 / 25)) * 1 + Q ve g ≤ mo.energy g -/ linarith
lemma seed : ∃ f : X 12 → ℝ,Te f ∧ Pauli 6 f ∧ ∃ x,f x≠0 := by
  let b : ContDiffBump (0:Space) := ⟨20,21,by norm_num,by norm_num⟩
  refine ⟨fun x => (Matrix.vandermonde fun i => x i 0).det*∏ i,b (x i),⟨?_,?_⟩,?_,fun i => (i.val:ℝ)•ee 0,?_⟩
  --> ⊢ ContDiff ℝ ↑⊤ fun x => (Matrix.vandermonde fun i => (x i).ofLp 0).det * ∏ i, ↑b (x i)
  · simp only [Matrix.det_vandermonde]
    --> ⊢ ContDiff ℝ ↑⊤ fun x => (∏ i, ∏ j > i, ((x j).ofLp 0 - (x i).ofLp 0)) * ∏ i, ↑b (x i)
    exact (contDiff_prod fun i _ => contDiff_prod fun j _ => by fun_prop).mul (contDiff_prod fun i _ => b.contDiff.comp (by fun_prop))
  --> ⊢ HasCompactSupport fun x => (Matrix.vandermonde fun i => (x i).ofLp 0).det * ∏ i, ↑b (x i)
  · refine HasCompactSupport.intro (isCompact_univ_pi fun _ => b.hasCompactSupport) fun x h => ?_
    --> x : X 12;  h : x ∉ Set.univ.pi fun x => tsupport ↑b
    --> ⊢ (Matrix.vandermonde fun i => (x i).ofLp 0).det * ∏ i, ↑b (x i) = 0
    by_contra k
    --> k : ¬(Matrix.vandermonde fun i => (x i).ofLp 0).det * ∏ i, ↑b (x i) = 0  ⊢ False
    exact h fun i _ => subset_tsupport _ (Finset.prod_ne_zero_iff.1 (right_ne_zero_of_mul k) i (by simp))
  --> ⊢ Pauli 6 fun x => (Matrix.vandermonde fun i => (x i).ofLp 0).det * ∏ i, ↑b (x i)
  · intro i j h _ x
    --> i j : Fin 12;  h : i ≠ j;  a✝ : ↑i < 6 ↔ ↑j < 6;  x : Fin 12 → Space
    --> ⊢ (fun x => …) (x ∘ ⇑(Equiv.swap i j)) = -(fun x => (Matrix.vandermonde fun i => (x i).ofLp 0).det * ∏ i, ↑b (x i)) x
    have a : (Matrix.vandermonde fun k => x (Equiv.swap i j k) 0).det=_ := Matrix.det_permute (Equiv.swap i j) (Matrix.vandermonde fun i => x i 0)
    --> a : (Matrix.vandermonde fun k => (x ((Equiv.swap i j) k)).ofLp 0).det = ↑↑(Equiv.Perm.sign (Equiv.swap i j)) * (Matrix.vandermonde fun i => (x i).ofLp 0).det
    simp only [Function.comp]
    --> ⊢ (Matrix.vandermonde fun i_1 => (x ((Equiv.swap i j) i_1)).ofLp 0).det * ∏ x_1, ↑b (x ((Equiv.swap i j) x_1)) = -(… * ∏ i, ↑b (x i))
    rw [a,Equiv.prod_comp (Equiv.swap i j) (fun i => b (x i))]; /-> ⊢ ↑↑(Equiv.Perm.sign (Equiv.swap i j)) * … * ∏ i, ↑b (x i) = -((Matrix.vandermonde fun i => (x i).ofLp 0).det * ∏ i, ↑b (x i)) -/ simp [h]
  --> ⊢ ((fun x => (Matrix.vandermonde fun i => (x i).ofLp 0).det * ∏ i, ↑b (x i)) fun i => ↑↑i • ee 0) ≠ 0
  · refine mul_ne_zero (Matrix.det_vandermonde_ne_zero_iff.2 fun i j h => by simpa [Fin.ext_iff] using h) (Finset.prod_ne_zero_iff.2 fun i _ => ?_)
    --> i : Fin 12;  x✝ : i ∈ Finset.univ  ⊢ ↑b ((fun i => ↑↑i • ee 0) i) ≠ 0
    rw [b.one_of_mem_closedBall]; /-> ⊢ 1 ≠ 0 -/ simp
    --> ⊢ (fun i => ↑↑i • ee 0) i ∈ Metric.closedBall 0 b.rIn
    simp [b,norm_smul] <;> omega
lemma small {a b c : ℝ} (h : ∀ s : ℝ,0<s → s ≤ 1 → a ≤ b+s*c) : a ≤ b := by
  have t : Filter.Tendsto (fun s : ℝ => b+s*c) (nhdsWithin 0 (Set.Ioi 0)) (nhds b) := (Continuous.tendsto' (by fun_prop) 0 b (by simp)).mono_left nhdsWithin_le_nhds
  apply ge_of_tendsto t
  --> ⊢ ∀ᶠ (c_1 : ℝ) in nhdsWithin 0 (Set.Ioi 0), a ≤ b + c_1 * c
  filter_upwards [Ioo_mem_nhdsGT (zero_lt_one' ℝ)] with s k using h s k.1 k.2.le
lemma sm {s : ℝ} (h : 0<s) (k : s ≤ 1) (c : ℝ) : s^2*c ≤ s*|c| :=
  (mul_le_mul_of_nonneg_left (le_abs_self c) (sq_nonneg s)).trans (by gcongr; /-> ⊢ s ^ 2 ≤ s -/ nlinarith)
lemma top12 : (∃ f,mo.IsState f) ∧ mo.groundEnergy ≤ nr := by
  obtain ⟨f,t,p,x,hx⟩ := seed
  --> f : X 12 → ℝ;  t : Te f;  p : Pauli 6 f;  x : X 12;  hx : f x ≠ 0
  obtain ⟨C,H⟩ := spread t x hx
  --> C : (Fin 3 → X 12) → ℝ
  --> H : ∀ (s : ℝ), 0 < s → ∃ c, (Te fun x => c * f (s • x)) ∧ ∫ (x : X 12), (c * f (s • x)) ^ 2 = 1 ∧ ∀ (v : Fin 3 → X 12), ∫ (x : X 12), K v (fun x => c * f (s • x)) x = s ^ 2 * C v
  have G (s:ℝ) (h : 0<s) : ∃ g,mo.IsState g ∧ ∀ v,∫ x,K v g x=s^2*C v := by
    obtain ⟨c,a,b,d⟩ := H s h
    --> c : ℝ;  a : Te fun x => c * f (s • x);  b : ∫ (x : X 12), (c * f (s • x)) ^ 2 = 1
    --> d : ∀ (v : Fin 3 → X 12), ∫ (x : X 12), K v (fun x => c * f (s • x)) x = s ^ 2 * C v
    refine ⟨_,⟨a.1,a.2,fun i j u v x => ?_,b⟩,d⟩
    --> hx : f x✝ ≠ 0;  i j : Fin 12;  u : i ≠ j;  v : ↑i < 6 ↔ ↑j < 6;  x : Fin 12 → Space
    --> ⊢ (fun x => c * f (s • x)) (x ∘ ⇑(Equiv.swap i j)) = -(fun x => c * f (s • x)) x
    exact (congrArg (c*·) (p i j u v (s•x))).trans (mul_neg _ _)
  refine ⟨(G 1 one_pos).imp fun _ h => h.1,small (c:=∑ i : Fin 12,(|C (ev i)|+∑ j∈Finset.Iio i,(C (ev i)+1/2))) fun s h k => ?_⟩
  --> s : ℝ;  h : 0 < s;  k : s ≤ 1
  --> ⊢ mo.groundEnergy ≤ nr + s * ∑ i, (|C (ev i)| + ∑ j < i, (C (ev i) + 1 / 2))
  obtain ⟨g,a,b⟩ := G s h
  --> g : (Fin 12 → Space) → ℝ;  a : mo.IsState g
  --> b : ∀ (v : Fin 3 → Fin 12 → Space), ∫ (x : Fin 12 → Space), K v g x = s ^ 2 * C v
  have t := st a
  --> t : Te g
  have A : Q ve g ≤ s*∑ i : Fin 12,∑ j∈Finset.Iio i,(C (ev i)+1/2) := by
    unfold ve
    --> ⊢ Q (fun x => ∑ i, ∑ j < i, 1 / ‖x i - x j‖) g ≤ s * ∑ i, ∑ j < i, (C (ev i) + 1 / 2)
    rw [t.sum _ fun i _ => lrow i,Finset.mul_sum]
    --> ⊢ ∑ i, Q (fun x => ∑ j < i, 1 / ‖x i - x j‖) g ≤ ∑ i, s * ∑ j < i, (C (ev i) + 1 / 2)
    refine Finset.sum_le_sum fun i _ => ?_
    --> i : Fin 12;  x✝ : i ∈ Finset.univ
    --> ⊢ Q (fun x => ∑ j < i, 1 / ‖x i - x j‖) g ≤ s * ∑ j < i, (C (ev i) + 1 / 2)
    rw [t.sum _ fun j h => lpair i j (Finset.mem_Iio.1 h).ne,Finset.mul_sum]
    --> ⊢ ∑ i_1 < i, Q (fun x => 1 / ‖x i - x i_1‖) g ≤ ∑ i_1 < i, s * (C (ev i) + 1 / 2)
    refine Finset.sum_le_sum fun j hj => ?_
    --> j : Fin (11 + 1);  hj : j ∈ Finset.Iio i  ⊢ Q (fun x => 1 / ‖x i - x j‖) g ≤ s * (C (ev i) + 1 / 2)
    have ne := (Finset.mem_Iio.1 hj).ne
    --> ne : j ≠ i
    have l := (lpair i j ne).mul s
    --> l : LI fun x => s * (1 / ‖x i - x j‖)
    have := lft i (l.sub (lc (s^2/2))) (ae_of_all _ fun y => by
      --> y : X 11  ⊢ Sb ee fun z => s * (1 / ‖J i y z i - J i y z j‖) - s ^ 2 / 2
      obtain ⟨k,rfl⟩ := Fin.exists_succAbove_eq ne
      --> k : Fin 11;  hj : i.succAbove k ∈ Finset.Iio i;  ne : i.succAbove k ≠ i
      --> l : LI fun x => s * (1 / ‖x i - x (i.succAbove k)‖)
      --> ⊢ Sb ee fun z => s * (1 / ‖J i y z i - J i y z (i.succAbove k)‖) - s ^ 2 / 2
      simpa only [j1,j2] using hyd (y k) s) g t
    --> this : Q (fun x => s * (1 / ‖x i - x j‖) - s ^ 2 / 2) g ≤ ∫ (x : X (11 + 1)), K (ev i) g x
    rw [t.sub l (lc _),qm,qc,a.2.2.2,b] at this
    --> this : s * Q (fun x => 1 / ‖x i - x j‖) g - s ^ 2 / 2 * 1 ≤ s ^ 2 * C (ev i)
    apply le_of_mul_le_mul_left _ h; /-> ⊢ s * Q (fun x => 1 / ‖x i - x j‖) g ≤ s * (s * (C (ev i) + 1 / 2)) -/ linarith
  have B : 0 ≤ ∑ i,Q (fun x => vn (x i)) g := Finset.sum_nonneg fun i _ => integral_nonneg fun x => mul_nonneg (Finset.sum_nonneg fun a _ => by positivity) (sq_nonneg _)
  have T : (∑ i,∫ x,K (ev i) g x) ≤ s*∑ i,|C (ev i)| := by
    simp only [b,Finset.mul_sum]; /-> ⊢ ∑ x, s ^ 2 * C (ev x) ≤ ∑ i, s * |C (ev i)| -/ exact Finset.sum_le_sum fun i _ => sm h k _
  have := gm a
  --> this : mo.groundEnergy ≤ mo.energy g
  rw [em1 t,a.2.2.2] at this
  --> this : mo.groundEnergy ≤ (∑ i, ∫ (x : X 12), K (ev i) g x) + (Q ve g - ∑ i, Q (fun x => vn (x i)) g + nr * 1)
  rw [Finset.sum_add_distrib]; /-> ⊢ mo.groundEnergy ≤ nr + s * (∑ x, |C (ev x)| + ∑ x, ∑ j < x, (C (ev x) + 1 / 2)) -/ linarith
lemma km {E : Type} [NormedAddCommGroup E] [NormedSpace ℝ E] {f : E → ℝ} (d : Differentiable ℝ f) (c : ℝ) (v x) : K v (fun x => c*f x) x=c^2*K v f x := by
  simp [K,fderiv_const_mul (d x),Fin.sum_univ_three]; /-> ⊢ (c * (fderiv ℝ f x) (v 0)) ^ 2 / 2 + (c * (fderiv ℝ f x) (v 1)) ^ 2 / 2 + (c * (fderiv ℝ f x) (v 2)) ^ 2 / 2 = c ^ 2 * ((fderiv ℝ f x) (v 0) ^ 2 / 2 + (fderiv ℝ f x) (v 1) ^ 2 / 2 + (fderiv ℝ f x) (v 2) ^ 2 / 2) -/ ring
lemma hom {f} (t : Te f) (p : Pauli 6 f) : mo.groundEnergy*(∫ x,f x^2) ≤ mo.energy f := by
  rcases (show 0 ≤ ∫ x,f x^2 by positivity).eq_or_lt with h|h
  --> h : 0 = ∫ (x : Fin 12 → Space), f x ^ 2
  · have a := bare t
    --> a : ((nr - 12 * (272 / 25)) * ∫ (x : X 12), f x ^ 2) + Q ve f ≤ mo.energy f
    have : 0 ≤ Q ve f := by unfold Q ve; /-> ⊢ 0 ≤ ∫ (x : X 12), (∑ i, ∑ j < i, 1 / ‖x i - x j‖) * f x ^ 2 -/ positivity
    rw [← h] at a ⊢; /-> a : (nr - 12 * (272 / 25)) * 0 + Q ve f ≤ mo.energy f  ⊢ mo.groundEnergy * 0 ≤ mo.energy f -/ linarith
  --> h : 0 < ∫ (x : Fin 12 → Space), f x ^ 2
  obtain ⟨c,hc⟩ : ∃ c : ℝ,c^2=(∫ x,f x^2)⁻¹ := ⟨_,Real.sq_sqrt (by positivity)⟩
  have u : Te fun x => c*f x := ⟨contDiff_const.mul t.1,t.2.mul_left⟩
  have a := gm ⟨u.1,u.2,fun i j a b x => by simp [p i j a b x],by simp only [mul_pow,integral_const_mul,hc,inv_mul_cancel₀ h.ne']⟩
  --> a : mo.groundEnergy ≤ mo.energy fun x => c * f x
  have : mo.energy (fun x => c*f x)=c^2*mo.energy f := by
    rw [en mo (fun _ => rfl) lm u,en mo (fun _ => rfl) lm t]
    --> ⊢ ((∑ i, ∫ (x : X 12), K (ev i) (fun x => c * f x) x) + Q mo.potential fun x => c * f x) = c ^ 2 * ((∑ i, ∫ (x : X 12), K (ev i) f x) + Q mo.potential f)
    simp only [km t.d,Q,mul_pow,mul_left_comm _ (c^2),integral_const_mul,mul_add,Finset.mul_sum]
  rwa [this,hc,inv_mul_eq_div,le_div_iff₀ h] at a
def pp : Fin 13 := Fin.last 12
abbrev el (j : Fin 12) := pp.succAbove j
abbrev ys (x : X 13) : X 12 := fun j => x (el j)
@[simp] lemma yj (y z) : ys (J pp y z)=y := funext fun j => j2 pp y z j
def att (x : X 13) := ∑ j,1/‖x pp-x (el j)‖
lemma la1 (j) : LI fun x : X 13 => 1/‖x pp-x (el j)‖ := lpair pp _ (Fin.succAbove_ne _ _)
lemma la : LI att := ls _ fun j _ => la1 j
lemma le1 (i j) (h : j∈Finset.Iio i) : LI fun x : X 13 => 1/‖x (el i)-x (el j)‖ := lpair _ _ (Fin.succAbove_right_injective.ne (Finset.mem_Iio.1 h).ne)
lemma le2 : LI fun x => ve (ys x) := ls _ fun i _ => ls _ (le1 i)
lemma lm2 : LI fun x => mo.potential (ys x) := by rw [pm]; /-> ⊢ LI fun x => (fun x => ve x - ∑ i, vn (x i) + nr) (ys x) -/ exact (le2.sub (ls _ fun i _ => lv (el i))).add (lc _)
lemma iio {n} (i : Fin n) (f : Fin n → ℝ) : ∑ j∈Finset.Iio i,f j=∑ j,if j < i then f j else 0 := by
  rw [← Finset.sum_filter]; congr 1; ext; simp
lemma pot : particles.potential=fun x => mo.potential (ys x)+vn (x pp)-att x := by
  have v (c:ℝ) (z : Space) : (nuclei.map fun n => c*n.1/‖z-n.2‖).sum=c*vn z := by simp [nuclei,vn,cc,zz,Fin.sum_univ_succ,div_eq_mul_inv,mul_add,mul_assoc]
  have a (i : Fin 12) : (![-1,-1,-1,-1,-1,-1,-1,-1,-1,-1,-1,-1,1] : Fin 13 → ℝ) i.castSucc= -1 := by fin_cases i <;> rfl
  have b : (![-1,-1,-1,-1,-1,-1,-1,-1,-1,-1,-1,-1,1] : Fin 13 → ℝ) (Fin.last 12)=1 := rfl
  have c (i : Fin 13) : ¬Fin.last 12 < i := not_lt.2 (Fin.le_last i)
  funext x
  --> x : Fin 13 → Space  ⊢ particles.potential x = mo.potential (ys x) + vn (x pp) - att x
  rw [pm]
  --> ⊢ particles.potential x = (fun x => ve x - ∑ i, vn (x i) + nr) (ys x) + vn (x pp) - att x
  simp only [particles,moving,v,ve,att,iio,ys,el,pp,Fin.succAbove_last,Fin.sum_univ_castSucc (n:=12),a,b,c,Fin.castSucc_lt_castSucc_iff,Fin.castSucc_lt_last,if_true,if_false,add_zero,neg_mul,one_mul,neg_neg,neg_div,Finset.sum_add_distrib,Finset.sum_neg_distrib,nr]
  --> ⊢ (∑ x_1, ∑ x_2, if x_2 < x_1 then 1 / ‖x x_1.castSucc - x x_2.castSucc‖ else 0) + -∑ x_1, vn (x x_1.castSucc) + (-∑ x_1, 1 / ‖x (Fin.last 12) - x x_1.castSucc‖ + vn (x (Fin.last 12))) + nuclearRepulsion nuclei = (∑ x_1, ∑ x_2, if x_2 < x_1 then 1 / ‖x x_1.castSucc - x x_2.castSucc‖ else 0) - ∑ x_1, vn (x x_1.castSucc) + nuclearRepulsion nuclei + vn (x (Fin.last 12)) - ∑ x_1, 1 / ‖x (Fin.last 12) - x x_1.castSucc‖
  ring
lemma e13 {f} (t : Te f) : particles.energy f=(∫ x,K (ev pp) f x)+(∑ j,∫ x,K (ev (el j)) f x)+(Q (fun x => mo.potential (ys x)) f+Q (fun x => vn (x pp)) f-Q att f) := by
  rw [en particles (fun i => by fin_cases i <;> rfl) (by rw [pot]; exact (lm2.add (lv pp)).sub la) t,pot,t.sub (lm2.add (lv pp)) la,t.add lm2 (lv pp),Fin.sum_univ_succAbove _ pp]
lemma comb (a : Fin 12 → ℝ) (c : ℝ) : ∑ i,∑ j∈Finset.Iio i,(6*(a i+a j)-c)=66*((∑ i,a i)-c) := by
  simp only [iio]
  --> ⊢ (∑ x, ∑ j, if j < x then 6 * (a x + a j) - c else 0) = 66 * (∑ i, a i - c)
  simp only [Fin.sum_univ_succ,Fin.sum_univ_zero,Fin.succ_lt_succ_iff,Fin.succ_pos,Fin.not_lt_zero,if_true,if_false]; ring
lemma posi {f} (t : Te f) (n : ∫ x,f x^2=1) : Q att f-36*(51139/100000)-(49/40)/11*Q (fun x => ve (ys x)) f ≤ ∫ x,K (ev pp) f x := by
  let a j := Q (fun x : X 13 => 1/‖x pp-x (el j)‖) f
  have H (i j) (h : j∈Finset.Iio i) : 6*(a i+a j)-(36*(51139/100000)+∫ x,K (ev pp) f x) ≤ 6*(49/40)*Q (fun x : X 13 => 1/‖x (el i)-x (el j)‖) f := by
    have l := ((la1 i).add (la1 j)).mul 6
    --> l : LI fun x => 6 * (1 / ‖x pp - x (el i)‖ + 1 / ‖x pp - x (el j)‖)
    have m := (le1 i j h).mul (6*(49/40))
    --> m : LI fun x => 6 * (49 / 40) * (1 / ‖x (el i) - x (el j)‖)
    have := lft pp (l.sub (m.add (lc (36*(51139/100000))))) ((apart i j (Finset.mem_Iio.1 h).ne).mono fun y r => by
      --> y : X (11 + 1);  r : 0 < ‖y i - y j‖
      --> ⊢ Sb ee fun z => 6 * (1 / ‖J pp y z pp - J pp y z (el i)‖ + 1 / ‖J pp y z pp - J pp y z (el j)‖) - (6 * (49 / 40) * (1 / ‖J pp y z (el i) - J pp y z (el j)‖) + 36 * (51139 / 100000))
      simp only [el,j1,j2]
      --> ⊢ Sb ee fun z => 6 * (1 / ‖z - y i‖ + 1 / ‖z - y j‖) - (6 * (49 / 40) * (1 / ‖y i - y j‖) + 36 * (51139 / 100000))
      convert allP (6*‖y i-y j‖) (by positivity) _ _ r using 2
      --> x✝ : Space
      --> ⊢ 6 * (1 / ‖x✝ - y i‖ + 1 / ‖x✝ - y j‖) - … = 6 * ‖y i - y j‖ / ‖y i - y j‖ * (1 / ‖x✝ - y i‖ + 1 / ‖x✝ - y j‖) - (51139 / 100000 * (6 * ‖y i - y j‖) ^ 2 + 49 / 40 * (6 * ‖y i - y j‖)) / ‖y i - y j‖ ^ 2
      congr 1
      --> ⊢ 6 * (1 / ‖x✝ - y i‖ + 1 / ‖x✝ - y j‖) = 6 * ‖y i - y j‖ / ‖y i - y j‖ * (1 / ‖x✝ - y i‖ + 1 / ‖x✝ - y j‖)
      · congr 1; /-> ⊢ 6 = 6 * ‖y i - y j‖ / ‖y i - y j‖ -/ field_simp
      --> ⊢ 6 * (49 / 40) * (1 / ‖y i - y j‖) + 36 * (51139 / 100000) = …
      · field_simp; ring) f t
    --> this : Q (fun x => 6 * (1 / ‖x pp - x (el i)‖ + 1 / ‖x pp - x (el j)‖) - (6 * (49 / 40) * (1 / ‖x (el i) - x (el j)‖) + 36 * (51139 / 100000))) f ≤ ∫ (x : X (12 + 1)), K (ev pp) f x
    rw [t.sub l (m.add (lc _)),t.add m (lc _),qc,qm,qm,t.add (la1 i) (la1 j),n] at this
    --> this : 6 * (Q (fun x => 1 / ‖x pp - x (el i)‖) f + Q (fun x => 1 / ‖x pp - x (el j)‖) f) - (6 * (49 / 40) * Q (fun x => 1 / ‖x (el i) - x (el j)‖) f + 36 * (51139 / 100000) * 1) ≤ ∫ (x : X (12 + 1)), K (ev pp) f x
    simp only [a]; /-> ⊢ 6 * (Q (fun x => 1 / ‖x pp - x (el i)‖) f + Q (fun x => 1 / ‖x pp - x (el j)‖) f) - … ≤ … -/ linarith
  have S := Finset.sum_le_sum (s:=.univ) fun i _ => Finset.sum_le_sum (H i)
  --> S : ∑ i, ∑ i_1 < i, (6 * (a i + a i_1) - (36 * (51139 / 100000) + ∫ (x : X 13), K (ev pp) f x)) ≤ ∑ i, ∑ i_1 < i, 6 * (49 / 40) * Q (fun x => 1 / ‖x (el i) - x (el i_1)‖) f
  rw [comb] at S
  --> S : 66 * (∑ i, a i - …) ≤ …
  simp only [← Finset.mul_sum] at S
  --> S : … ≤ 6 * (49 / 40) * ∑ i, ∑ i_1 < i, …
  have A : Q att f=∑ j,a j := t.sum _ fun j _ => la1 j
  have B : Q (fun x => ve (ys x)) f=_ := (t.sum .univ fun i _ => ls _ (le1 i)).trans (Finset.sum_congr rfl fun i _ => t.sum _ (le1 i))
  --> B : Q (fun x => ve (ys x)) f = ∑ i, ∑ i_1 < i, Q (fun x => 1 / ‖x (el i) - x (el i_1)‖) f
  linarith
lemma low {f} (h : particles.IsState f) : mo.groundEnergy-(9061161/275000) ≤ particles.energy f := by
  have t := st h
  --> t : Te f
  let c := mo.groundEnergy-(49/40)/11*12*(272/25)
  have l := lm2.sub (le2.mul ((49/40)/11))
  --> l : LI fun x => mo.potential (ys x) - 49 / 40 / 11 * ve (ys x)
  have a := integrable_finset_sum .univ fun j _ => t.k (ev (el j))
  --> a : Integrable (fun a => ∑ i, K (ev (el i)) f a) volume
  have b := t.q (l.sub (lc c))
  --> b : Integrable (fun x => (mo.potential (ys x) - 49 / 40 / 11 * ve (ys x) - c) * f x ^ 2) volume
  have H : 0 ≤ ∫ x,(∑ j,K (ev (el j)) f x)+(mo.potential (ys x)-(49/40)/11*ve (ys x)-c)*f x^2 := by
    rw [jint pp,integral_prod_symm _ (ji pp (a.fun_add b))]
    --> ⊢ 0 ≤ ∫ (y : Space) (x : X 12), ∑ i, K (ev (el i)) f (J pp (x, y).1 (x, y).2) + (mo.potential (ys (J pp (x, y).1 (x, y).2)) - 49 / 40 / 11 * ve (ys (J pp (x, y).1 (x, y).2)) - c) * f (J pp (x, y).1 (x, y).2) ^ 2
    refine integral_nonneg fun z => ?_
    --> z : Space
    --> ⊢ 0 z ≤ ∫ (x : X 12), ∑ i, K (ev (el i)) f (J pp (x, z).1 (x, z).2) + (mo.potential (ys (J pp (x, z).1 (x, z).2)) - 49 / 40 / 11 * ve (ys (J pp (x, z).1 (x, z).2)) - c) * f (J pp (x, z).1 (x, z).2) ^ 2
    have u := ty pp t z
    --> u : Te fun y => f (J pp y z)
    have p : Pauli 6 fun y => f (J pp y z) := by
      intro i j ne s y
      --> i j : Fin 12;  ne : i ≠ j;  s : ↑i < 6 ↔ ↑j < 6;  y : Fin 12 → Space
      --> ⊢ (fun y => f (J pp y z)) (y ∘ ⇑(Equiv.swap i j)) = -(fun y => f (J pp y z)) y
      have lab : ∀ i j : Fin 12,(i.val<6 ↔ j.val<6) → ![0,0,0,0,0,0,1,1,1,1,1,1,2] (el i)=![0,0,0,0,0,0,1,1,1,1,1,1,2] (el j) := by decide
      have := h.2.2.1 (el i) (el j) (Fin.succAbove_right_injective.ne ne) (lab i j s) (J pp y z)
      --> this : f (J pp y z ∘ ⇑(Equiv.swap (el i) (el j))) = if ![0, 0, 0, 0, 0, 0, 1, 1, 1, 1, 1, 1, 2] (el i) ∈ [] then f (J pp y z) else -f (J pp y z)
      rw [if_neg List.not_mem_nil] at this
      --> this : f (J pp y z ∘ ⇑(Equiv.swap (el i) (el j))) = -f (J pp y z)
      refine Eq.trans (congrArg f ?_) this
      --> ⊢ J pp (y ∘ ⇑(Equiv.swap i j)) z = J pp y z ∘ ⇑(Equiv.swap (el i) (el j))
      rw [funext_iff,pp.forall_iff_succAbove]
      --> ⊢ J pp (y ∘ ⇑(Equiv.swap i j)) z pp = (J pp y z ∘ ⇑(Equiv.swap (el i) (el j))) pp ∧ ∀ (i_1 : Fin 12), J pp (y ∘ ⇑(Equiv.swap i j)) z (pp.succAbove i_1) = (J pp y z ∘ ⇑(Equiv.swap (el i) (el j))) (pp.succAbove i_1)
      refine ⟨by simp [el,Equiv.swap_apply_def],fun k => ?_⟩
      --> k : Fin 12
      --> ⊢ J pp (y ∘ ⇑(Equiv.swap i j)) z (pp.succAbove k) = (J pp y z ∘ ⇑(Equiv.swap (el i) (el j))) (pp.succAbove k)
      simp only [Function.comp,el,Fin.succAbove_right_injective.swap_apply,j2]
    have m := lm.sub (lve.mul ((49/40)/11))
    --> m : LI fun x => mo.potential x - 49 / 40 / 11 * ve x
    simp only [yj,el,ky pp t,Pi.zero_apply]
    --> ⊢ 0 ≤ ∫ (x : X 12), ∑ x_1, K (ev x_1) (fun y => f (J pp y z)) x + (mo.potential x - 49 / 40 / 11 * ve x - c) * f (J pp x z) ^ 2
    rw [integral_add (integrable_finset_sum _ fun j _ => u.k _) (u.q (m.sub (lc c))),integral_finset_sum _ fun j _ => u.k _]
    --> ⊢ 0 ≤ (∑ i, ∫ (a : X 12), K (ev i) (fun y => f (J pp y z)) a) + ∫ (a : X 12), (mo.potential a - 49 / 40 / 11 * ve a - c) * f (J pp a z) ^ 2
    have q := u.sub m (lc c)
    --> q : (Q (fun x => mo.potential x - 49 / 40 / 11 * ve x - c) fun y => f (J pp y z)) = (Q (fun x => mo.potential x - 49 / 40 / 11 * ve x) fun y => f (J pp y z)) - Q (fun x => c) fun y => f (J pp y z)
    rw [u.sub lm (lve.mul _),qm,qc,Q] at q
    --> q : ∫ (x : X 12), (… - c) * f (J pp x z) ^ 2 = ((Q mo.potential fun y => f (J pp y z)) - 49 / 40 / 11 * Q ve fun y => f (J pp y z)) - c * ∫ (x : X 12), f (J pp x z) ^ 2
    rw [q]
    --> ⊢ 0 ≤ … + (((Q mo.potential fun y => f (J pp y z)) - 49 / 40 / 11 * Q ve fun y => f (J pp y z)) - c * ∫ (x : X 12), f (J pp x z) ^ 2)
    have w := mul_le_mul_of_nonneg_right top12.2 (show 0 ≤ ∫ y,f (J pp y z)^2 by positivity)
    --> w : mo.groundEnergy * ∫ (y : X 12), f (J pp y z) ^ 2 ≤ nr * ∫ (y : X 12), f (J pp y z) ^ 2
    simp only [c]
    --> ⊢ 0 ≤ … + (… - (mo.groundEnergy - 49 / 40 / 11 * 12 * (272 / 25)) * ∫ (x : X 12), f (J pp x z) ^ 2)
    linarith [hom u p,bare u,en mo (fun _ => rfl) lm u]
  have q := t.sub l (lc c)
  --> q : Q (fun x => mo.potential (ys x) - 49 / 40 / 11 * ve (ys x) - c) f = Q (fun x => mo.potential (ys x) - 49 / 40 / 11 * ve (ys x)) f - Q (fun x => c) f
  rw [t.sub lm2 (le2.mul _),qm,qc,Q,h.2.2.2] at q
  --> q : ∫ (x : Fin 13 → Space), (… - c) * f x ^ 2 = Q (fun x => mo.potential (ys x)) f - 49 / 40 / 11 * Q (fun x => ve (ys x)) f - c * 1
  rw [integral_add a b,integral_finset_sum _ fun j _ => t.k _,q] at H
  --> H : 0 ≤ (∑ i, ∫ (a : Fin 13 → Space), K (ev (el i)) f a) + (Q (fun x => mo.potential (ys x)) f - 49 / 40 / 11 * Q (fun x => ve (ys x)) f - c * 1)
  have B : 0 ≤ Q (fun x => vn (x pp)) f := integral_nonneg fun x => mul_nonneg (Finset.sum_nonneg fun a _ => by positivity) (sq_nonneg _)
  simp only [c] at H
  --> H : 0 ≤ … + (… - (mo.groundEnergy - 49 / 40 / 11 * 12 * (272 / 25)) * 1)
  linarith [e13 t,posi t h.2.2.2]
lemma prd {f} {g : Space → ℝ} (h : mo.IsState f) (u : Te g) (n : ∫ x,g x^2=1) : ∃ w,particles.IsState w ∧ particles.energy w ≤ mo.energy f+(∫ x,K ee g x)+Q vn g := by
  let w (x : X 13) := f (ys x)*g (x pp)
  have e (y z) : w (J pp y z)=f y*g z := by simp only [w,yj,j1]
  have t : Te w := by
    refine ⟨(h.1.comp (by unfold ys; fun_prop)).mul (u.1.comp (by fun_prop)),HasCompactSupport.intro ((IsCompact.prod h.2.1 u.2).image (f:=fun p => J pp p.1 p.2) (by unfold J; fun_prop)) fun x a => ?_⟩
    --> x : X 13;  a : x ∉ (fun p => J pp p.1 p.2) '' tsupport f ×ˢ tsupport g  ⊢ w x = 0
    by_contra b
    --> b : ¬w x = 0  ⊢ False
    exact a ⟨(ys x,x pp),⟨subset_tsupport f (left_ne_zero_of_mul b),subset_tsupport g (right_ne_zero_of_mul b)⟩,Fin.insertNth_self_removeNth pp x⟩
  refine ⟨w,⟨t.1,t.2,?_,?_⟩,?_⟩
  --> ⊢ particles.Allowed w
  · intro i j ne l x
    --> i j : Fin 13;  ne : i ≠ j
    --> l : ![0, 0, 0, 0, 0, 0, 1, 1, 1, 1, 1, 1, 2] i = ![0, 0, 0, 0, 0, 0, 1, 1, 1, 1, 1, 1, 2] j
    --> x : Fin 13 → Space
    --> ⊢ w (x ∘ ⇑(Equiv.swap i j)) = if ![0, 0, 0, 0, 0, 0, 1, 1, 1, 1, 1, 1, 2] i ∈ [] then w x else -w x
    have lab : ∀ i j : Fin 13,i≠j → ![0,0,0,0,0,0,1,1,1,1,1,1,2] i=![0,0,0,0,0,0,1,1,1,1,1,1,2] j → ∃ a,el a=i ∧ ∃ b,el b=j ∧ (a.val<6 ↔ b.val<6) := by decide
    obtain ⟨a,rfl,b,rfl,s⟩ := lab i j ne l
    --> a b : Fin 12;  s : ↑a < 6 ↔ ↑b < 6;  ne : el a ≠ el b
    --> l : ![0, 0, 0, 0, 0, 0, 1, 1, 1, 1, 1, 1, 2] (el a) = ![0, 0, 0, 0, 0, 0, 1, 1, 1, 1, 1, 1, 2] (el b)
    --> ⊢ w (x ∘ ⇑(Equiv.swap (el a) (el b))) = if … (el a) ∈ [] then w x else -w x
    have : ys (x∘Equiv.swap (el a) (el b))=ys x∘Equiv.swap a b := by
      funext k; /-> k : Fin 12  ⊢ ys (x ∘ ⇑(Equiv.swap (el a) (el b))) k = (ys x ∘ ⇑(Equiv.swap a b)) k -/ simp only [ys,Function.comp,el,Fin.succAbove_right_injective.swap_apply]
    simp only [w]
    --> ⊢ f (ys (x ∘ ⇑(Equiv.swap (el a) (el b)))) * g ((x ∘ ⇑(Equiv.swap (el a) (el b))) pp) = if … then f (ys x) * g (x pp) else -(f (ys x) * g (x pp))
    rw [this,h.2.2.1 a b (fun e => ne (by rw [e])) s]
    --> ⊢ -f (ys x) * … = …
    simp [el,Equiv.swap_apply_def]
  --> ⊢ ∫ (x : Fin 13 → Space), w x ^ 2 = 1
  · rw [jp pp (fun y => f y^2) (fun z => g z^2) (fun y z => by rw [e,mul_pow]),n,h.2.2.2,one_mul]
  --> ⊢ particles.energy w ≤ (mo.energy f + ∫ (x : Space), K ee g x) + Q vn g
  have A := jp pp (f:=K (ev pp) w) (fun y => f y^2) (K ee g) fun y z => by simp only [kz pp t,e,km u.d]
  --> A : ∫ (x : X (12 + 1)), K (ev pp) w x = (∫ (y : X 12), f y ^ 2) * ∫ (z : Space), K ee g z
  have B j := jp pp (f:=K (ev (el j)) w) (K (ev j) f) (fun z => g z^2) fun y z => by
    --> j : Fin 12;  y : X 12;  z : Space  ⊢ K (ev (el j)) w (J pp y z) = K (ev j) f y * g z ^ 2
    simp only [el,ky pp t,e,mul_comm _ (g z),km (st h).d]; /-> ⊢ g z ^ 2 * K (ev j) f y = K (ev j) f y * g z ^ 2 -/ ring
  --> B : ∀ (j : Fin 12), ∫ (x : X (12 + 1)), K (ev (el j)) w x = (∫ (y : X 12), K (ev j) f y) * ∫ (z : Space), g z ^ 2
  have C : Q (fun x => mo.potential (ys x)) w=Q mo.potential f*∫ z,g z^2 := jp pp _ _ fun y z => by simp only [yj,e]; /-> y : X 12;  z : Space  ⊢ mo.potential y * (f y * g z) ^ 2 = mo.potential y * f y ^ 2 * g z ^ 2 -/ ring
  have D : Q (fun x => vn (x pp)) w=(∫ y,f y^2)*Q vn g := jp pp _ _ fun y z => by simp only [j1,e]; /-> y : X 12;  z : Space  ⊢ vn z * (f y * g z) ^ 2 = f y ^ 2 * (vn z * g z ^ 2) -/ ring
  have : 0 ≤ Q att w := by unfold Q att; /-> ⊢ 0 ≤ ∫ (x : X 13), (∑ j, 1 / ‖x pp - x (el j)‖) * w x ^ 2 -/ positivity
  rw [e13 t,en mo (fun _ => rfl) lm (st h)]
  --> ⊢ ((∫ (x : X 13), K (ev pp) w x) + ∑ j, ∫ (x : X (12 + 1)), K (ev (el j)) w x) + (Q (fun x => mo.potential (ys x)) w + Q (fun x => vn (x pp)) w - Q att w) ≤ ((∑ i, ∫ (x : X 12), K (ev i) f x) + Q mo.potential f + ∫ (x : Space), K ee g x) + Q vn g
  simp only [A,B,C,D,n,h.2.2.2,mul_one,one_mul]; /-> ⊢ ((∫ (z : Space), K ee g z) + ∑ x, ∫ (y : X 12), K (ev x) f y) + (Q mo.potential f + Q vn g - Q att w) ≤ ((∑ x, ∫ (y : X 12), K (ev x) f y) + Q mo.potential f + ∫ (z : Space), K ee g z) + Q vn g -/ linarith
lemma fin : 0 ≤ quantity ∧ quantity ≤ (9061161/275000) := by
  let b : ContDiffBump (0:Space) := ⟨1,2,by norm_num,by norm_num⟩
  obtain ⟨C,H⟩ := spread (f:=b) ⟨b.contDiff,b.hasCompactSupport⟩ 0 (by rw [b.one_of_mem_closedBall] <;> simp [b])
  --> C : (Fin 3 → Space) → ℝ
  --> H : ∀ (s : ℝ), 0 < s → ∃ c, (Te fun x => c * ↑b (s • x)) ∧ ∫ (x : Space), (c * ↑b (s • x)) ^ 2 = 1 ∧ ∀ (v : Fin 3 → Space), ∫ (x : Space), K v (fun x => c * ↑b (s • x)) x = s ^ 2 * C v
  obtain ⟨f,h⟩ := top12.1
  --> f : (Fin 12 → Space) → ℝ;  h : mo.IsState f
  constructor
  --> ⊢ 0 ≤ quantity
  · refine sub_nonneg.2 (le_csInf ⟨_,f,h,rfl⟩ ?_)
    --> ⊢ ∀ b ∈ (molecule 12 6 nuclei).energy '' {ψ | (molecule 12 6 nuclei).IsState ψ}, particles.groundEnergy ≤ b
    rintro _ ⟨f,h,rfl⟩
    --> h✝ : mo.IsState f✝;  h : f ∈ {ψ | (molecule 12 6 nuclei).IsState ψ}
    --> ⊢ particles.groundEnergy ≤ (molecule 12 6 nuclei).energy f
    refine small (c:=|C ee|+∑ a,(zz a:ℝ)*(C ee+1/2)) fun s p q => ?_
    --> s : ℝ;  p : 0 < s;  q : s ≤ 1
    --> ⊢ particles.groundEnergy ≤ (molecule 12 6 nuclei).energy f + s * (|C ee| + ∑ a, ↑(zz a) * (C ee + 1 / 2))
    obtain ⟨g,t,n,k⟩ : ∃ g : Space → ℝ,Te g ∧ (∫ x,g x^2)=1 ∧ ∀ v,∫ x,K v g x=s^2*C v := let ⟨_,h⟩ := H s p; ⟨_,h⟩
    obtain ⟨w,a,e⟩ := prd h t n
    --> w : (Fin 13 → Space) → ℝ;  a : particles.IsState w
    --> e : particles.energy w ≤ (mo.energy f + ∫ (x : Space), K ee g x) + Q vn g
    have A : particles.groundEnergy ≤ particles.energy w := csInf_le ⟨mo.groundEnergy-(9061161/275000),by rintro _ ⟨f,h,rfl⟩; exact low h⟩ ⟨w,a,rfl⟩
    have B : Q vn g ≤ s*∑ a,(zz a:ℝ)*(C ee+1/2) := by
      unfold vn
      --> ⊢ Q (fun x => ∑ a, ↑(zz a) * (1 / ‖x - cc a‖)) g ≤ s * ∑ a, ↑(zz a) * (C ee + 1 / 2)
      rw [t.sum _ fun a _ => (lr _).mul _,Finset.mul_sum]
      --> ⊢ ∑ i, Q (fun x => ↑(zz i) * (1 / ‖x - cc i‖)) g ≤ ∑ i, s * (↑(zz i) * (C ee + 1 / 2))
      refine Finset.sum_le_sum fun a _ => ?_
      --> a : Fin 5;  x✝ : a ∈ Finset.univ
      --> ⊢ Q (fun x => ↑(zz a) * (1 / ‖x - cc a‖)) g ≤ s * (↑(zz a) * (C ee + 1 / 2))
      have := hyd (cc a) s g t
      --> this : Q (fun x => s * (1 / ‖x - cc a‖) - s ^ 2 / 2) g ≤ ∫ (x : Space), K ee g x
      rw [t.sub ((lr _).mul _) (lc _),qm,qc,n,k] at this
      --> this : s * Q (fun x => 1 / ‖x - cc a‖) g - s ^ 2 / 2 * 1 ≤ s ^ 2 * C ee
      rw [qm,mul_left_comm]; gcongr
      --> ⊢ Q (fun x => 1 / ‖x - cc a‖) g ≤ s * (C ee + 1 / 2)
      apply le_of_mul_le_mul_left _ p; /-> ⊢ s * Q (fun x => 1 / ‖x - cc a‖) g ≤ s * (s * (C ee + 1 / 2)) -/ linarith
    linarith [k ee,sm p q (C ee)]
  --> ⊢ quantity ≤ 9061161 / 275000
  · obtain ⟨c,t,n,_⟩ := H 1 one_pos
    --> c : ℝ;  t : Te fun x => c * ↑b (1 • x);  n : ∫ (x : Space), (c * ↑b (1 • x)) ^ 2 = 1
    --> right✝ : ∀ (v : Fin 3 → Space), ∫ (x : Space), K v (fun x => c * ↑b (1 • x)) x = 1 ^ 2 * C v
    obtain ⟨w,a,_⟩ := prd h t n
    --> w : (Fin 13 → Space) → ℝ;  a : particles.IsState w
    --> right✝ : particles.energy w ≤ (mo.energy f + ∫ (x : Space), K ee (fun x => c * ↑b (1 • x)) x) + Q vn fun x => c * ↑b (1 • x)
    exact sub_le_comm.1 (le_csInf ⟨_,w,a,rfl⟩ (by rintro _ ⟨f,h,rfl⟩; /-> h✝ : mo.IsState f✝;  right✝ : particles.energy w ≤ (mo.energy f✝ + …) + Q vn fun x => c * ↑b (1 • x);  f : (Fin 13 → Space) → ℝ;  h : f ∈ {ψ | particles.IsState ψ}  ⊢ (molecule 12 6 nuclei).groundEnergy - 9061161 / 275000 ≤ particles.energy f -/ exact low h))
theorem main : Facts → Claim (0) ∧ ¬Claim (32.9497) :=
  fun _ => ⟨fin.1,fun h => by unfold Claim at h; /-> h : 32.9497 ≤ quantity  ⊢ False -/ linarith [fin.2]⟩
end
```
